# Angular correlation in Hooke's atom: bounds proved in Lean

## Problem

I want a rigorous lower bound on the tendency of two trapped electrons to keep to opposite sides of their trap, −⟨r₁ · r₂⟩ / ⟨(r₁² + r₂²)/2⟩ in the ground state. It is 0 for independent electrons, and tends to 1 as the trap weakens and they form a Wigner molecule. The system is Hooke's atom, a model of a quantum dot, with H = (p₁² + p₂²)/2 + ω²(r₁² + r₂²)/2 + 1/r₁₂ in three dimensions and ω = 0.05, in atomic units. The bound must hold in every state whose energy is close enough to the lowest. The known value, from my own numerical solution of the radial equation, is 0.346860450705.

Please use the quantum-mechanical bootstrap of Han, Hartnoll and Kruthoff, with no trial wavefunction. It has only the linear relations among moments that hold in a stationary state, and the positivity of matrices of moments, which may include the ground state's condition ⟨O† [H, O]⟩ ≥ 0. I want the tightest bound that this approach can give.

## Result

The exact value is 0.346860450704808488689313042850259185086553202262246383372768616839552118654253… The proved lower and upper bounds agree to 157875 decimal places. The bounds differ by 2.0e-157875 of the upper one. The known value quoted above is only approximate. The proof may go beyond the method asked for, which alone could give a much weaker bound.

## The claim in Lean 4

```lean
import Mathlib

open MeasureTheory

abbrev Space := EuclideanSpace ℝ (Fin 3)

noncomputable def kinetic {N : ℕ} (ψ : (Fin N → Space) → ℝ) (x : Fin N → Space) : ℝ :=
  ∑ i, ∑ k, fderiv ℝ ψ x (Pi.single i (EuclideanSpace.single k 1)) ^ 2 / 2

/-- `ψ` is a normalised state of `N` electrons, of which the first `up` have spin up. -/
def IsState (N up : ℕ) (ψ : (Fin N → Space) → ℝ) : Prop :=
  ContDiff ℝ (⊤ : ℕ∞) ψ ∧ HasCompactSupport ψ ∧
    (∀ i j : Fin N, i ≠ j → (i.val < up ↔ j.val < up) → ∀ x, ψ (x ∘ Equiv.swap i j) = -ψ x) ∧
    ∫ x, ψ x ^ 2 = 1

/-- The trap's angular frequency. -/
noncomputable def frequency : ℝ := 0.05

noncomputable def energy (ψ : (Fin 2 → Space) → ℝ) : ℝ :=
  ∫ x, (kinetic ψ x + (frequency ^ 2 * (‖x 0‖ ^ 2 + ‖x 1‖ ^ 2) / 2 + 1 / ‖x 0 - x 1‖) * ψ x ^ 2)

/-- The correlation coefficient of the electrons' positions about the trap's centre. -/
noncomputable def correlation (ψ : (Fin 2 → Space) → ℝ) : ℝ :=
  (∫ x, ψ x ^ 2 * inner ℝ (x 0) (x 1)) / ∫ x, ψ x ^ 2 * ((‖x 0‖ ^ 2 + ‖x 1‖ ^ 2) / 2)

def Claim (bound : ℝ) : Prop :=
  ∃ ε : ℝ, 0 < ε ∧ ∀ ψ, IsState 2 1 ψ →
    (∀ φ, IsState 2 1 φ → energy ψ ≤ energy φ + ε) → bound ≤ -correlation ψ
```

## Numerical facts

These assertions were checked in ball arithmetic. The proof assumes them, as the proposition `Facts` about exact real numbers, with their definitions in the namespace `Numerics`. A body of `...` stands for an array in the certificate.

```python
# The dual certificate of a moment bootstrap for Hooke's atom. See solver/README.md.
#
# With y = g t r, the moments are w(n) = <y^(n-2) exp(-t r)> and v(n) = <y^(n-2) exp(-t r) log y>.
# In a stationary state they obey linear relations, and positivity bounds their sizes.
# The certificate is a set of Lagrange multipliers for the relations.
bits = 16384

omega = 0.05
Elo = 0.161582601591
Ehi = 0.263822550961
radius = 9.28317766723
repulsion = 0.125881700465

# Step 1. The lowest-order bootstrap, with the ground state's condition, gives Elo <= E <= Ehi.
assert 0 < radius and 0 < repulsion and omega**2 * (3 * omega / 4 + repulsion / 2) <= repulsion**4
assert Elo <= 2 / radius - 1 / (omega**2 * radius**4) and 3 * (omega + repulsion) / 2 <= Ehi

# What positivity gives for the moments of orders n to n + 4, for any z >= 1 and 0 < c < omega / 2.
def bound(g: Real, t: Real, n: Nat, z: Real, c: Real) -> Real:
    return 2 * z * (g * (real(n) + 5))**5 * ((g / z)**n * factorial(n) * ((4 / (g * t)**2 + 16 * (g * t)**2 / (omega**2 / 4 - c**2)) * Ehi * exp(16 / 15 * c * Ehi / (omega**2 / 4 - c**2) + ((z - 1) * t)**2 / (4 * c))))

# Relation n is sum(q(u) w(n + u)) = 0, where y = g (n + 1) and e is the scaled energy.
def q(g: Real, a: Real, b: Real, e: Real, y: Real, u: Nat) -> Real:
    return -(a * y * (y - g) * (y - 2 * g)) if u == 0 else 3 * a * y * (y - g) + 2 * b * (2 * y - g) if u == 1 else -((3 * a + e) * y + 4 * b) if u == 2 else a + e if u == 3 else y + g if u == 4 else -1

# Its derivative in n gives sum(q(u) v(n + u) + dq(u) w(n + u)) = 0.
def dq(g: Real, a: Real, b: Real, e: Real, y: Real, u: Nat) -> Real:
    return g * (-(a * (3 * y * y - 6 * g * y + 2 * g * g)) if u == 0 else 3 * a * (2 * y - g) + 4 * b if u == 1 else -(3 * a + e) if u == 2 else real(1) if u == 4 else 0)

word = real(2)**64

# Floating-point numbers in the data.
def fword(i: Nat, n: Nat) -> Nat: ...
def finfo(i: Nat, n: Nat) -> Nat: ...
def number(i: Nat) -> Real:
    return (1 - 2 * real(finfo(i, 0))) * sum(fword(i, n) * word**n for n in range(finfo(i, 1))) * real(2)**finfo(i, 2) / real(2)**finfo(i, 3)

# Step 2. Multipliers that are polynomials in the energy narrow it down from the whole interval.
g1 = real(1)
a1 = real(6996025)
b1 = real(608350)
t1 = 23 / 2
N1 = 5727
P1 = 208
e1 = number(0)
scale1 = 4 * (g1 * t1)**2 / omega**2
def z1(n: Nat) -> Real: ...
def c1(n: Nat) -> Real: ...
assert all(1 <= z1(n) and 0 < c1(n) and c1(n) < omega / 2 for n in range(N1 + 5))

@table(N1 + 5)
def M1(n: Nat) -> Real:
    return bound(g1, t1, n, z1(n), c1(n))
@table(N1 + 5, 6)
def qa(n: Nat, u: Nat) -> Real:
    return q(g1, a1, b1, e1, g1 * (real(n) + 1), u)
@table(N1 + 5, 6)
def qb(n: Nat, u: Nat) -> Real:
    return -(g1 * (real(n) + 1)) if u == 2 else real(1) if u == 3 else 0
@table(N1 + 5, 6)
def qc(n: Nat, u: Nat) -> Real:
    return dq(g1, a1, b1, e1, g1 * (real(n) + 1), u)
@table(6)
def qd(u: Nat) -> Real:
    return -g1 if u == 2 else 0
@table(N1 + 5)
def weight(n: Nat) -> Real:
    return 1 / (g1**n * factorial(n))

# Certificate p turns the relations into (e - e1)^p = small. The proof doesn't need to know how these three tables are made.
def length(p: Nat, j: Nat) -> Nat:
    return 1193 if p == 2 and 2 < j else 1792 if p == 2 or (p == 1 and j == 1) else N1 if p == 1 and j == 0 else 0
@table(N1, 3, P1)
def makeX(n: Nat, p: Nat, j: Nat) -> Real:
    return 0 if n == 0 or p != 1 or length(p, j) <= n else (qa(0, 1) * 2 / g1 / qc(1, 0) if j == 0 else 0) if n == 1 else -sum(qa(n - 1 - u, u + 1) * makeX(n - 1 - u, p, j) + (0 if j == 0 else qb(n - 1 - u, u + 1) * makeX(n - 1 - u, p, j - 1)) for u in range(min(n, 5))) / qa(n, 0)
@table(N1, 3, P1)
def source(n: Nat, p: Nat, j: Nat) -> Real:
    return 0 if length(p, j) <= n else sum(qc(n - u, u) * makeX(n - u, p, j) + (0 if j == 0 else qd(u) * makeX(n - u, p, j - 1)) for u in range(min(n + 1, 5))) + (weight(n - 2) if j == p else 0)
@table(N1, 3, P1)
def makeY(n: Nat, p: Nat, j: Nat) -> Real:
    return 0 if length(p, j) <= n else (-2 / g1 if p == 1 and j == 0 else 0) if n == 0 else (number(1 + j) if p == 2 else 0) if n == 1 else -(source(n, p, j) + sum(qa(n - 1 - u, u + 1) * makeY(n - 1 - u, p, j) + (0 if j == 0 else qb(n - 1 - u, u + 1) * makeY(n - 1 - u, p, j - 1)) for u in range(min(n, 5)))) / qa(n, 0)

def multX(p: Nat, n: Nat, j: Nat) -> Real:
    return makeX(n, p, j) if n < N1 and j < P1 else 0
def multY(p: Nat, n: Nat, j: Nat) -> Real:
    return makeY(n, p, j) if n < N1 and j < P1 else 0
def termX(p: Nat, n: Nat, u: Nat, j: Nat) -> Real:
    return qa(n, u) * multX(p, n, j) + (0 if j == 0 else qb(n, u) * multX(p, n, j - 1))
def termY(p: Nat, n: Nat, u: Nat, j: Nat) -> Real:
    return qa(n, u) * multY(p, n, j) + qc(n, u) * multX(p, n, j) + (0 if j == 0 else qb(n, u) * multY(p, n, j - 1) + qd(u) * multX(p, n, j - 1)) + (weight(n) if j == p and u == 2 and n < N1 else 0)
def left1(p: Nat, j: Nat) -> Real:
    return sum((abs(sum(0 if n < u else termX(p, n - u, u, j) for u in range(6))) + abs(sum(0 if n < u else termY(p, n - u, u, j) for u in range(6)))) * M1(n) for n in range(N1 + 5))
def narrowing(p: Nat, old: Real, new: Real) -> Real:
    return sum((1 / new**(p - j) if j < p else old**(j - p)) * left1(p, j) for j in range(P1 + 1)) + weight(N1) * M1(N1)

width1 = 1 / real(2)**128
width2 = 1 / real(2)**3246
assert 2 <= P1 and show(narrowing(2, max(scale1 * Ehi - e1, e1 - scale1 * Elo), width1)) < 1
assert show(narrowing(1, width1, width2)) < 1

# Step 3. The main certificate, whose multipliers are too long for one ball.
# They are split into exact integer pieces in base "base", and the relations are taken ell at a time.
g2 = real(1)
a2 = real(81570216025)
b2 = real(682595950)
t2 = 239 / 2
scale2 = 4 * (g2 * t2)**2 / omega**2
pairs = 128
ell = 2 * pairs
half = pairs + 1
deg = 2 * half
levels = 116
segments = 30
blocks = levels * segments
early = 99
group = 12
groups = 9
points = 2 * group - 1
W = 105
piecebits = 6528
base = real(2)**piecebits
@table(W + 5)
def beta(m: Nat) -> Real:
    return (1 / base)**m
tol = 1 / real(2)**527548
sigma = 1 / real(2)**3131

# Carrying. The proof doesn't need to know what these functions do, because their results are checked.
def whole(z: Real) -> Nat:
    n64 = 0
    n63 = n64 + (0 if z < n64 + 9223372036854775808 else 9223372036854775808)
    n62 = n63 + (0 if z < n63 + 4611686018427387904 else 4611686018427387904)
    n61 = n62 + (0 if z < n62 + 2305843009213693952 else 2305843009213693952)
    n60 = n61 + (0 if z < n61 + 1152921504606846976 else 1152921504606846976)
    n59 = n60 + (0 if z < n60 + 576460752303423488 else 576460752303423488)
    n58 = n59 + (0 if z < n59 + 288230376151711744 else 288230376151711744)
    … (57 more lines like those above)
    n0 = n1 + (0 if z < n1 + 1 else 1)
    return n0
def fraction(z: Real) -> Real:
    return z if z < 1 else z - whole(z)
def strip(n: Nat, y: Real) -> Real:
    return y if n == 0 else fraction(strip(n - 1, y) * word)
def positive(x: Real, p: Nat, n: Nat) -> Real:
    return strip(n, x * (beta(p) / word**n)) * base**p
def remainder(x: Real, p: Nat, n: Nat) -> Real:
    return 0 if x == 0 else -positive(-x, p, n) if x < 0 else positive(x, p, n)

# The central value e2 of the scaled energy, and its powers.
def eword(m: Nat, n: Nat) -> Nat: ...
@table(W + 2)
def epiece(m: Nat) -> Real:
    return sum(eword(m, n) * word**n for n in range(102))
e2 = sum(epiece(m) * beta(m) for m in range(W + 2))
assert show(scale2 / scale1 * width2 + abs(scale2 / scale1 * e1 - e2)) <= sigma

@table(4 * half + 4, W + 4)
def makeP(n: Nat, m: Nat) -> Real:
    return (real(1) if m == 0 else 0) if n < 4 else 0 if W + 2 <= m else sum(makeP(n - 1, j) * epiece(m - j) for j in range(m + 1)) if n % 4 == 0 else (makeP(n - 1, m) if m < 2 else remainder(makeP(n - 1, m), 2, 1)) if n % 4 == 1 else (makeP(n - 1, m) if m < 1 else remainder(makeP(n - 1, m), 1, 102 + 1)) if n % 4 == 2 else makeP(n - 1, m) + (makeP(n - 2, m + 1) - makeP(n - 1, m + 1)) * beta(1) + (makeP(n - 3, m + 2) - makeP(n - 2, m + 2)) * beta(2)
@table(half + 1, W + 2)
def power(e: Nat, m: Nat) -> Real:
    return (real(1) if m == 0 else 0) if e == 0 else makeP(4 * e + 3, m)
@table(half)
def powerstep(e: Nat) -> Real:
    return abs(sum((sum(power(e, j) * epiece(m - j) for j in range(m + 1)) - power(e + 1, m)) * beta(m) for m in range(W + 2))) + sum(abs(epiece(m)) for m in range(W + 2)) * sum(abs(power(e, j)) * beta(j) * beta(W + 2 - j) for j in range(W + 2))
@table(half + 1)
def powererror(e: Nat) -> Real:
    return 0 if e == 0 else powererror(e - 1) * abs(e2) + powerstep(e - 1)

# The relations give w(ell i + n) = sum(K(n, c, j, e) i^j energy^e w(ell i + c)).
stride = g2 * ell
@table(ell, 5)
def q0(n: Nat, u: Nat) -> Real:
    return q(g2, a2, b2, 0, g2 * (real(n) + 1), u)
@table(ell, 5)
def q1(n: Nat, u: Nat) -> Real:
    return ell * dq(g2, a2, b2, 0, g2 * (real(n) + 1), u)
@table(ell, 5)
def q2(n: Nat, u: Nat) -> Real:
    return -(3 * a2 * stride**2 * g2 * n) if u == 0 else 3 * a2 * stride**2 if u == 1 else -(a2 * stride**3) if u == 2 else -(g2 * (real(n) + 1)) if u == 3 else -stride
@table(ell + 5, 5, deg + 1, half + 1)
def K(n: Nat, c: Nat, j: Nat, e: Nat) -> Real:
    return 0 if n - 2 < j + 2 * e else (real(1) if n == c and j == 0 and e == 0 else 0) if n < 5 else q0(n - 5, 0) * K(n - 5, c, j, e) + q0(n - 5, 1) * K(n - 4, c, j, e) + q0(n - 5, 2) * K(n - 3, c, j, e) + q0(n - 5, 3) * K(n - 2, c, j, e) + q0(n - 5, 4) * K(n - 1, c, j, e) + (0 if j < 1 else q1(n - 5, 0) * K(n - 5, c, j - 1, e) + q1(n - 5, 1) * K(n - 4, c, j - 1, e) + q1(n - 5, 2) * K(n - 3, c, j - 1, e) + q1(n - 5, 4) * K(n - 1, c, j - 1, e)) + (0 if j < 2 else q2(n - 5, 0) * K(n - 5, c, j - 2, e) + q2(n - 5, 1) * K(n - 4, c, j - 2, e)) + (0 if j < 3 else q2(n - 5, 2) * K(n - 5, c, j - 3, e)) + (0 if e < 1 else K(n - 2, c, j, e - 1) + q2(n - 5, 3) * K(n - 3, c, j, e - 1) + (0 if j < 1 else q2(n - 5, 4) * K(n - 3, c, j - 1, e - 1)))

# The same for the remainders of the sum rules for <1> and <y^2>, two relations at a time.
def feed(n: Nat, c: Nat, j: Nat, e: Nat) -> Real:
    return K(n + 2, c, j, e) if c < 5 else K(n + 4, c - 5, j, e) if c < 10 else 0
def linear(n: Nat, j: Nat, x: Real, y: Real) -> Real:
    return q2(n, 3) * x + (0 if j < 1 else q2(n, 4) * y)
def twice(n: Nat, c: Nat, j: Nat, e: Nat, x: Real, y: Real, z: Real) -> Real:
    return linear(n + 1, j, feed(n + 1, c, j, e) - linear(n, j, x, y), feed(n + 1, c, j - 1, e) - linear(n, j - 1, y, z))
@table(pairs + 1, 11, deg + 1, half + 1)
def S(n: Nat, c: Nat, j: Nat, e: Nat) -> Real:
    return 0 if 2 * n + 2 < j + 2 * e else (real(1) if c == 10 and j == 0 and e == 0 else 0) if n == 0 else twice(2 * (n - 1), c, j, e, feed(2 * (n - 1), c, j, e) - S(n - 1, c, j, e), feed(2 * (n - 1), c, j - 1, e) - S(n - 1, c, j - 1, e), feed(2 * (n - 1), c, j - 1 - 1, e) - S(n - 1, c, j - 1 - 1, e))

# A block's 12 by 12 matrix acts on five w, the two remainders and five v. Its entry (a, b) is number entry(a, b).
def C7(a: Nat, b: Nat, j: Nat, e: Nat) -> Real:
    return (K(ell + a, b, j, e) if a < 5 else S(pairs, 5 * (a - 5) + b, j, e)) if b < 5 else S(pairs, 10, j, e) if a == b else 0
def C(x: Nat, j: Nat, e: Nat) -> Real:
    return C7(x // 7, x % 7, j, e) if x < 49 else (real(j) + 1) * C7((x - 49) // 7, (x - 49) % 7, j + 1, e) if j < deg else 0
def entry(a: Nat, b: Nat) -> Nat:
    return 7 * a + b if b < 7 else 5 if a < 7 else 7 * (a - 7) + (b - 7)

@table(49, deg + 1, W + 2)
def raw7(x: Nat, j: Nat, m: Nat) -> Real:
    return sum(C7(x // 7, x % 7, j, half - e) * power(half - e, m) for e in range(half + 1))
def raw(x: Nat, j: Nat, m: Nat) -> Real:
    return raw7(x, j, m) if x < 49 else (real(j) + 1) * raw7(x - 49, j + 1, m) if j < deg else 0
@table(49, deg + 1, W)
def low7(x: Nat, j: Nat, m: Nat) -> Real:
    return remainder(raw7(x, j, m), 1, 102 + 1)
def carried(x: Nat, j: Nat, m: Nat) -> Real:
    return (raw7(x, j, m) - low7(x, j, m)) * beta(1) + (0 if m == 0 else low7(x, j, m - 1))
@table(84, W + 2, deg + 1)
def piece(x: Nat, m: Nat, j: Nat) -> Real:
    return 0 if W <= m else carried(x, j, m) if x < 49 else (real(j) + 1) * carried(x - 49, j + 1, m) if j < deg else 0

@table(half + 1, 3)
def epower(e: Nat, d: Nat) -> Real:
    return e2**e if d == 0 else e * e2**(e - 1) if d == 1 else (abs(e2) + 2)**e
@table(84, 2, deg + 1)
def rough(x: Nat, d: Nat, j: Nat) -> Real:
    return sum(C(x, j, e) * epower(e, d) for e in range(half + 1))
@table(deg + 1)
def steep(j: Nat) -> Real:
    return sum(abs(C(x, j, e)) * epower(e, 2) for x in range(84) for e in range(half + 1))
@table(deg + 1)
def large(j: Nat) -> Real:
    return sum(sum(abs(piece(x, m, j)) for m in range(W + 2)) + (abs(sum((raw(x, j, m) / base - piece(x, m, j)) * beta(m) for m in range(W + 2))) + sum(abs(C(x, j, e)) * powererror(e) for e in range(half + 1)) / base) / beta(W) for x in range(84))
@table(blocks)
def slope(i: Nat) -> Real:
    return sum(steep(j) * real(i)**j for j in range(deg + 1))
@table(blocks)
def size(i: Nat) -> Real:
    return sum(large(j) * real(i)**j for j in range(deg + 1))
@table(early, 84, 2)
def matrix(i: Nat, x: Nat, d: Nat) -> Real:
    return sum(rough(x, d, j) * real(i)**j for j in range(deg + 1))
def horner(n: Nat, x: Nat, m: Nat, i: Real) -> Real:
    return 0 if n == 0 else piece(x, m, deg + 1 - n) + i * horner(n - 1, x, m, i)

def z2(i: Nat) -> Real: ...
def c2(i: Nat) -> Real: ...
def cut(i: Nat) -> Nat: ...
def offset(i: Nat) -> Nat: ...
def exponent(i: Nat) -> Nat: ...
assert all(1 <= z2(i) and 0 < c2(i) and c2(i) < omega / 2 and cut(i) <= W for i in range(blocks + 1))
@table(blocks + 1)
def M2(i: Nat) -> Real:
    return ell * bound(g2, t2, ell * i, z2(i), c2(i))
@table(blocks + 1)
def unit(i: Nat) -> Real:
    return 1 / real(2)**exponent(i)

def twolow(x: Real, m: Nat, i: Nat) -> Real:
    return x if m < offset(i) + 2 else remainder(x, 2, 52)
def onelow(x: Real, m: Nat, i: Nat) -> Real:
    return x if m < offset(i) + 1 else remainder(x, 1, 102 + (52 if m == offset(i) + 1 else 0))
def combine(x: Real, y: Real, ylow: Real, z: Real, zlow: Real) -> Real:
    return x + (y - ylow) * beta(1) + (z - zlow) * beta(2)

# Toom-Cook multiplication of groups of pieces.
@table(points, points)
def node(r: Nat, n: Nat) -> Real:
    return (real(r) + 1 - group)**n
def iword(n: Nat, r: Nat, k: Nat) -> Real: ...
@table(2 * group, points)
def inverse(n: Nat, r: Nat) -> Real:
    return sum(iword(n, r, k) * real(2)**(48 * k) for k in range(4))
divisor = factorial(points - 1)
assert all(sum(inverse(n, r) * node(r, m) for r in range(points)) == (divisor if n == m else 0) for n in range(2 * group) for m in range(points))

# The multipliers between segments. Certificate 0 bounds the energy, and certificate 1 bounds <y^2>.
def target(m: Nat) -> Real:
    return real(1766866) if m == 0 else real(354624060995180487052098…(1965 characters)) if m == 1 else real(803948818524897815547657…(1965 characters)) if m == 2 else real(113061465272486140617636…(1966 characters)) if m == 3 else real(900094324520434551279410…(1965 characters)) if m == 4 else real(308291558235853608890058…(1965 characters)) if m == 5 else real(355970790214769388922329…(1965 characters)) if m == 6 else real(983721289608271861117539…(1965 characters)) if m == 7 else real(948321281377335276684657…(1965 characters)) if m == 8 else real(977003672849674484939153…(1965 characters)) … (4698 more characters)
… (the rest is unrolled code or a table)
def cword(s: Nat, v: Nat, b: Nat, m: Nat, n: Nat) -> Nat: ...
def csign(s: Nat, v: Nat, b: Nat) -> Real: ...
def checkpoint(s: Nat, v: Nat, b: Nat, m: Nat) -> Real:
    return (0 if v == 0 else -target(m) if b == 5 else real(1) if b == 6 and m == 0 else 0) if s == 0 else 0 if W <= m else csign(s - 1, v, b) * sum(cword(s - 1, v, b, m, n) * word**n for n in range(102))
# Their derivatives in the energy.
@table(blocks + 1, 2, 12)
def psi(i: Nat, v: Nat, b: Nat) -> Real:
    return 0 if v != 0 else (real(1) if b == 5 else 0) if i == 0 else number(1 + P1 + 12 * (i - 1) + b) if i < early else 0

# What the multipliers leave uncancelled in one segment, weighted by the bounds on the moments.
def segment(s: Nat) -> Real:
    @table(84, group * groups, levels)
    def T(x: Nat, m: Nat, l: Nat) -> Real:
        return horner(deg + 1, x, m, real(levels * s + l)) if m < cut(levels * s + l) else 0
    @table(levels, 84, groups, points)
    def U(l: Nat, x: Nat, k: Nat, r: Nat) -> Real:
        return sum(node(r, n) * T(x, group * k + n, l) for n in range(group))
    @table(2, 12, group * groups)
    def x0(v: Nat, b: Nat, m: Nat) -> Real:
        return checkpoint(s, v, b, m)
    @table(2, 12, group * groups)
    def x116(v: Nat, b: Nat, m: Nat) -> Real:
        return checkpoint(s + 1, v, b, m)
    @table(2, 12, groups, points)
    def y115(v: Nat, a: Nat, k: Nat, r: Nat) -> Real:
        return sum(node(r, n) * x116(v, a, group * k + n) for n in range(group))
    @table(2, 12, groups, points)
    def p115(v: Nat, b: Nat, k: Nat, r: Nat) -> Real:
        return sum(y115(v, a, j, r) * U(115, entry(a, b), k - j, r) for a in range(12) for j in range(k + 1)) if group * k < cut(levels * s + 115) else 0
    @table(2, 12, W + 3)
    def w115(v: Nat, b: Nat, m: Nat) -> Real:
        return sum(inverse(m % group, r) * p115(v, b, m // group, r) + (0 if m < group else inverse(m % group + group, r) * p115(v, b, m // group - 1, r)) for r in range(points)) / divisor if m < cut(levels * s + 115) else 0
    @table(2, 12, W + 3)
    def h115(v: Nat, b: Nat, m: Nat) -> Real:
        return twolow(w115(v, b, m), m, levels * s + 115)
    @table(2, 12, W + 3)
    def o115(v: Nat, b: Nat, m: Nat) -> Real:
        return onelow(h115(v, b, m), m, levels * s + 115)
    @table(2, 12, group * groups)
    def x115(v: Nat, b: Nat, m: Nat) -> Real:
        n = min(m + offset(levels * s + 115), W)
        return combine(o115(v, b, n), h115(v, b, n + 1), o115(v, b, n + 1), w115(v, b, n + 2), h115(v, b, n + 2))
    @table(2, 12, groups, points)
    def y114(v: Nat, a: Nat, k: Nat, r: Nat) -> Real:
        return sum(node(r, n) * x115(v, a, group * k + n) for n in range(group))
    @table(2, 12, groups, points)
    def p114(v: Nat, b: Nat, k: Nat, r: Nat) -> Real:
        return sum(y114(v, a, j, r) * U(114, entry(a, b), k - j, r) for a in range(12) for j in range(k + 1)) if group * k < cut(levels * s + 114) else 0
    @table(2, 12, W + 3)
    def w114(v: Nat, b: Nat, m: Nat) -> Real:
        return sum(inverse(m % group, r) * p114(v, b, m // group, r) + (0 if m < group else inverse(m % group + group, r) * p114(v, b, m // group - 1, r)) for r in range(points)) / divisor if m < cut(levels * s + 114) else 0
    @table(2, 12, W + 3)
    def h114(v: Nat, b: Nat, m: Nat) -> Real:
        return twolow(w114(v, b, m), m, levels * s + 114)
    @table(2, 12, W + 3)
    def o114(v: Nat, b: Nat, m: Nat) -> Real:
        return onelow(h114(v, b, m), m, levels * s + 114)
    @table(2, 12, group * groups)
    def x114(v: Nat, b: Nat, m: Nat) -> Real:
        n = min(m + offset(levels * s + 114), W)
        return combine(o114(v, b, n), h114(v, b, n + 1), o114(v, b, n + 1), w114(v, b, n + 2), h114(v, b, n + 2))
    @table(2, 12, groups, points)
    def y113(v: Nat, a: Nat, k: Nat, r: Nat) -> Real:
        return sum(node(r, n) * x114(v, a, group * k + n) for n in range(group))
    @table(2, 12, groups, points)
    def p113(v: Nat, b: Nat, k: Nat, r: Nat) -> Real:
        return sum(y113(v, a, j, r) * U(113, entry(a, b), k - j, r) for a in range(12) for j in range(k + 1)) if group * k < cut(levels * s + 113) else 0
    @table(2, 12, W + 3)
    def w113(v: Nat, b: Nat, m: Nat) -> Real:
        return sum(inverse(m % group, r) * p113(v, b, m // group, r) + (0 if m < group else inverse(m % group + group, r) * p113(v, b, m // group - 1, r)) for r in range(points)) / divisor if m < cut(levels * s + 113) else 0
    @table(2, 12, W + 3)
    def h113(v: Nat, b: Nat, m: Nat) -> Real:
        return twolow(w113(v, b, m), m, levels * s + 113)
    @table(2, 12, W + 3)
    def o113(v: Nat, b: Nat, m: Nat) -> Real:
        return onelow(h113(v, b, m), m, levels * s + 113)
    @table(2, 12, group * groups)
    def x113(v: Nat, b: Nat, m: Nat) -> Real:
        n = min(m + offset(levels * s + 113), W)
        return combine(o113(v, b, n), h113(v, b, n + 1), o113(v, b, n + 1), w113(v, b, n + 2), h113(v, b, n + 2))
    @table(2, 12, groups, points)
    def y112(v: Nat, a: Nat, k: Nat, r: Nat) -> Real:
        return sum(node(r, n) * x113(v, a, group * k + n) for n in range(group))
    … (2133 more lines like those above)
        return sum(inverse(m % group, r) * p0(v, b, m // group, r) + (0 if m < group else inverse(m % group + group, r) * p0(v, b, m // group - 1, r)) for r in range(points)) / divisor if m < cut(levels * s + 0) else 0
    def X(l: Nat, v: Nat, b: Nat, m: Nat) -> Real:
        return ((((((x0(v, b, m) if l < 1 else (x1(v, b, m) if l < 2 else x2(v, b, m))) if l < 3 else ((x3(v, b, m) if l < 4 else x4(v, b, m)) if l < 5 else (x5(v, b, m) if l < 6 else x6(v, b, m)))) if l < 7 else ((x7(v, b, m) if l < 8 else (x8(v, b, m) if l < 9 else x9(v, b, m))) if l < 10 else ((x10(v, b, m) if l < 11 else x11(v, b, m)) if l < 12 else (x12(v, b, m) if l < 13 else x13(v, b, m))))) if l < 14 else (((x14(v, b, m) if l < 15 else (x15(v, b, m) if l < 16 else x16(v, b, m))) if l < 17 else ((x17(v, b, m) if l < 18 else x18(v, b, m)) if l < 19 else (x19(v, b, m) if l < 20 else x20(v … (2923 more characters)
    def Z(l: Nat, v: Nat, b: Nat, m: Nat) -> Real:
        return ((((((w0(v, b, m) if l < 1 else (w1(v, b, m) if l < 2 else w2(v, b, m))) if l < 3 else ((w3(v, b, m) if l < 4 else w4(v, b, m)) if l < 5 else (w5(v, b, m) if l < 6 else w6(v, b, m)))) if l < 7 else ((w7(v, b, m) if l < 8 else (w8(v, b, m) if l < 9 else w9(v, b, m))) if l < 10 else ((w10(v, b, m) if l < 11 else w11(v, b, m)) if l < 12 else (w12(v, b, m) if l < 13 else w13(v, b, m))))) if l < 14 else (((w14(v, b, m) if l < 15 else (w15(v, b, m) if l < 16 else w16(v, b, m))) if l < 17 else ((w17(v, b, m) if l < 18 else w18(v, b, m)) if l < 19 else (w19(v, b, m) if l < 20 else w20(v … (2891 more characters)
    @table(levels, 2, 12)
    def phi(l: Nat, v: Nat, a: Nat) -> Real:
        return unit(levels * s + l + 1) * sum(X(l + 1, v, a, m) * beta(m) for m in range(W))
    @table(levels, 2)
    def dropped(l: Nat, v: Nat) -> Real:
        return sum(abs(X(l + 1, v, a, j)) * beta(j) * beta(cut(levels * s + l) - j) for a in range(12) for j in range(W))
    def constant(l: Nat, i: Nat, v: Nat, b: Nat) -> Real:
        return abs(sum((Z(l, v, b, m) * (unit(i + 1) * base * beta(m)) if m < cut(i) else 0) - (0 if m < offset(i) else X(l, v, b, m - offset(i)) * (unit(i) * beta(m - offset(i)))) for m in range(W + offset(i)))) + unit(i + 1) * base * size(i) * dropped(l, v)
    def varying(l: Nat, i: Nat, v: Nat, b: Nat) -> Real:
        return abs((sum(phi(l, v, a) * matrix(i, entry(a, b), 1) + psi(i + 1, v, a) * matrix(i, entry(a, b), 0) for a in range(12)) if i < early else 0) - psi(i, v, b)) + (2 * sigma + (0 if i < early else real(1))) * slope(i) * sum(abs(phi(l, v, a)) + abs(psi(i + 1, v, a)) for a in range(12))
    return sum(M2(levels * s + l) * (constant(l, levels * s + l, v, b) / tol + 2 * varying(l, levels * s + l, v, b)) for l in range(levels) for v in range(2) for b in range(12))

@table(segments + 1)
def total(s: Nat) -> Real:
    return 0 if s == 0 else total(s - 1) + show(segment(s - 1))

last = show(sum(M2(blocks) * (abs(unit(blocks) * sum(checkpoint(segments, v, b, m) * beta(m) for m in range(W))) / tol + 2 * abs(psi(blocks, v, b))) for v in range(2) for b in range(12)))
assert total(segments) + last <= 1
accuracy = 524429
assert tol / unit(0) <= 1 / real(2)**accuracy
assert 1 <= g1 and 0 < t1 and 1 <= g2 and 0 < t2 and 0 < width1 and 0 < width2 and 0 < group and 1 <= base and 0 < tol and sigma <= 1 and 1 <= ell and 0 < W
```

The certificate's arrays, by value or by size: fword: 1385 × 63; finfo: 1385 × 4; cword: 30 × 2 × 12 × 105 × 102; csign: 30 × 2 × 12; iword: 24 × 23 × 4; z1: 5732; c1: 5732; z2: 3481; c2: 3481; cut: 3481; offset: 3481; exponent: 3481; eword: 107 × 102.

The calls to `show` printed:

```text
[2.464523840437706505324164e-16 +/- 6.70e-42]
[1.922573775263427637091569e-14 +/- 3.88e-39]
[7.762010119047500191691410e-976 +/- 2.79e-1001]
[2.720957879615825557159228e-8 +/- 1.31e-33]
[1.705795632309381781706028e-34 +/- 3.73e-59]
[4.027988308976340993290717e-36 +/- 1.74e-61]
[2.549320795922343605801862e-36 +/- 4.54e-61]
[5.756566941193952293827317e-37 +/- 1.83e-62]
[8.050931216025719052405690e-37 +/- 1.59e-62]
[1.719439602086473300817460e-37 +/- 4.59e-62]
[1.474732697603365212311223e-37 +/- 3.32e-63]
[1.501366560417028644213614e-37 +/- 2.21e-63]
[2.200624006626516843391271e-37 +/- 4.61e-62]
[2.673873531904759363377219e-37 +/- 3.97e-62]
[1.850881249920589317119795e-38 +/- 2.90e-65]
[1.544366662107893916487980e-37 +/- 2.30e-62]
[6.460985680001665887336244e-38 +/- 4.66e-63]
[4.109137873536076934657717e-38 +/- 1.56e-63]
[5.938157775494279153330957e-38 +/- 3.23e-63]
[7.355412458875516661851318e-38 +/- 5.00e-63]
[2.480394441352587886441545e-38 +/- 3.73e-63]
[1.085573588784828602729828e-40 +/- 4.69e-65]
[4.493712225587838103259157e-42 +/- 3.65e-67]
[8.329177629319179052571114e-42 +/- 4.12e-67]
[1.434751374959676447650712e-41 +/- 1.61e-67]
[1.817551659096149883644333e-41 +/- 4.47e-66]
[1.232832932294254475568560e-41 +/- 1.09e-66]
[2.903139441623059202292403e-42 +/- 1.21e-67]
[4.545276118264632948376751e-45 +/- 4.95e-71]
[6.231795696294194603220899e-45 +/- 3.80e-70]
[4.634364935275609902779593e-45 +/- 1.68e-70]
[1.338844382390296153565034e-45 +/- 2.55e-70]
[3.708693879420443774713903e-45 +/- 4.19e-70]
[0.4718268980136426570120076 +/- 1.59e-26]
```

## Proof

Comments that start with `-->` or `/->` are Lean's own output: what is new in the first goal and its hypotheses before the next tactic, apart from very long entries. In them, … is a subterm that hasn't changed since that goal or hypothesis was last shown.

```lean
open MeasureTheory Set Filter Topology
open scoped ContDiff
noncomputable section

/-! ## Functions on the half line, and integration by parts -/

/-- Continuous for `r > 0`, bounded near `0`, and slower than every Gaussian. -/
@[fun_prop] def Tame (F : ℝ → ℝ) : Prop :=
  ContinuousOn F (Ioi 0) ∧ ∀ b : ℝ, 0 < b → ∃ C, ∀ r, 0 < r → |F r| ≤ C * Real.exp (b * r ^ 2)

/-- Continuous for `r > 0`, bounded near `0`, and with Gaussian decay. -/
@[fun_prop] def Dec (F : ℝ → ℝ) : Prop :=
  ContinuousOn F (Ioi 0) ∧ ∃ b : ℝ, 0 < b ∧ ∃ C, ∀ r, 0 < r → |F r| ≤ C * Real.exp (-b * r ^ 2)

section
variable {F G B S : ℝ → ℝ}

lemma gauss_mul {x y C D a b c r : ℝ} (h : |x| ≤ C * Real.exp (a * r)) (k : |y| ≤ D * Real.exp (b * r))
    (e : c = a + b) : |x * y| ≤ C * D * Real.exp (c * r) := …  -- left out, as it's much like another proof

lemma gauss_mono {x C a b : ℝ} (h : |x| ≤ C * Real.exp a) (e : a ≤ b) : |x| ≤ C * Real.exp b := by
  have : 0 ≤ C := nonneg_of_mul_nonneg_left ((abs_nonneg _).trans h) (Real.exp_pos _)
  exact h.trans (by gcongr)

@[fun_prop] lemma Tame.const (c : ℝ) : Tame fun _ => c :=
  ⟨continuousOn_const, fun b hb => ⟨|c|, fun r _ => gauss_mono (a := 0) (by simp) (by positivity)⟩⟩

lemma Tame.of_le (h : Tame G) (c : ContinuousOn F (Ioi 0)) (k : ∀ r, 0 < r → |F r| ≤ G r) : Tame F :=
  ⟨c, fun b hb => (h.2 b hb).imp fun _ hC r hr => ((k r hr).trans (le_abs_self _)).trans (hC r hr)⟩

lemma exp_le_gauss (t r : ℝ) {b : ℝ} (hb : 0 < b) :
    Real.exp (t * r) ≤ Real.exp (t ^ 2 / (4 * b)) * Real.exp (b * r ^ 2) := by
  rw [← Real.exp_add, Real.exp_le_exp, ← sub_le_iff_le_add, le_div_iff₀ (by positivity)]
  --> ⊢ (t * r - b * r ^ 2) * (4 * b) ≤ t ^ 2
  nlinarith [sq_nonneg (t - 2 * b * r)]

@[fun_prop] lemma Tame.exp (t : ℝ) : Tame fun r => Real.exp (t * r) :=
  ⟨by fun_prop, fun b hb => ⟨_, fun r _ => by rw [Real.abs_exp]; /-> ⊢ Real.exp (t * r) ≤ ?m.18 b hb * Real.exp (b * r ^ 2) -/ exact exp_le_gauss t r hb⟩⟩

@[fun_prop] lemma Tame.id : Tame fun r => r :=
  (Tame.exp 1).of_le continuousOn_id fun r hr => by
    --> ⊢ |r| ≤ Real.exp (1 * r)
    rw [abs_of_pos hr, one_mul]; /-> ⊢ r ≤ Real.exp r -/ linarith [Real.add_one_le_exp r]

@[fun_prop] lemma Tame.add (h : Tame F) (k : Tame G) : Tame fun r => F r + G r := by
  refine ⟨h.1.add k.1, fun b hb => ?_⟩
  --> b : ℝ;  hb : 0 < b  ⊢ ∃ C, ∀ (r : ℝ), 0 < r → |(fun r => F r + G r) r| ≤ C * Real.exp (b * r ^ 2)
  obtain ⟨C, hC⟩ := h.2 b hb
  --> C : ℝ;  hC : ∀ (r : ℝ), 0 < r → |F r| ≤ C * Real.exp (b * r ^ 2)
  obtain ⟨D, hD⟩ := k.2 b hb
  --> D : ℝ;  hD : ∀ (r : ℝ), 0 < r → |G r| ≤ D * Real.exp (b * r ^ 2)
  exact ⟨C + D, fun r hr => by linarith [hC r hr, hD r hr, abs_add_le (F r) (G r)]⟩

@[fun_prop] lemma Tame.mul (h : Tame F) (k : Tame G) : Tame fun r => F r * G r := by
  refine ⟨h.1.mul k.1, fun b hb => ?_⟩
  --> b : ℝ;  hb : 0 < b  ⊢ ∃ C, ∀ (r : ℝ), 0 < r → |(fun r => F r * G r) r| ≤ C * Real.exp (b * r ^ 2)
  obtain ⟨C, hC⟩ := h.2 (b / 2) (by positivity)
  --> C : ℝ;  hC : ∀ (r : ℝ), 0 < r → |F r| ≤ C * Real.exp (b / 2 * r ^ 2)
  obtain ⟨D, hD⟩ := k.2 (b / 2) (by positivity)
  --> D : ℝ;  hD : ∀ (r : ℝ), 0 < r → |G r| ≤ D * Real.exp (b / 2 * r ^ 2)
  exact ⟨C * D, fun r hr => gauss_mul (hC r hr) (hD r hr) (by ring)⟩

@[fun_prop] lemma Tame.neg (h : Tame F) : Tame fun r => -F r := by
  simpa using (Tame.const (-1)).mul h

@[fun_prop] lemma Tame.sub (h : Tame F) (k : Tame G) : Tame fun r => F r - G r := h.add k.neg

@[fun_prop] lemma Tame.div (h : Tame F) (c : ℝ) : Tame fun r => F r / c := h.mul (.const _)

@[fun_prop] lemma Tame.pow (h : Tame F) (n : ℕ) : Tame fun r => F r ^ n := by
  induction n with
  --> ⊢ Tame fun r => F r ^ 0
  | zero => simpa using Tame.const 1
  --> ih : Tame fun r => F r ^ n  ⊢ Tame fun r => F r ^ (n + 1)
  | succ n ih => simpa [pow_succ] using ih.mul h

lemma Dec.bounded (h : Dec F) : ∃ C, ∀ r, 0 < r → |F r| ≤ C := by
  obtain ⟨-, b, hb, C, hC⟩ := h
  --> b : ℝ;  hb : 0 < b;  C : ℝ;  hC : ∀ (r : ℝ), 0 < r → |F r| ≤ C * Real.exp (-b * r ^ 2)
  exact ⟨C, fun r hr => by simpa using gauss_mono (b := 0) (hC r hr) (by nlinarith [sq_nonneg r])⟩

lemma Dec.tame (h : Dec F) : Tame F :=
  h.bounded.elim fun C hC => (Tame.const C).of_le h.1 hC

lemma Dec.congr (h : Dec F) (e : ∀ r, 0 < r → G r = F r) : Dec G := by
  obtain ⟨c, b, hb, C, hC⟩ := h
  --> c : ContinuousOn F (Ioi 0);  b : ℝ;  hb : 0 < b;  C : ℝ
  --> hC : ∀ (r : ℝ), 0 < r → |F r| ≤ C * Real.exp (-b * r ^ 2)
  exact ⟨c.congr e, b, hb, C, fun r hr => e r hr ▸ hC r hr⟩

@[fun_prop] lemma Tame.mul_dec (h : Tame F) (k : Dec G) : Dec fun r => F r * G r := by
  obtain ⟨c, b, hb, D, hD⟩ := k
  --> c : ContinuousOn G (Ioi 0);  b : ℝ;  hb : 0 < b;  D : ℝ
  --> hD : ∀ (r : ℝ), 0 < r → |G r| ≤ D * Real.exp (-b * r ^ 2)
  obtain ⟨C, hC⟩ := h.2 (b / 2) (by positivity)
  --> C : ℝ;  hC : ∀ (r : ℝ), 0 < r → |F r| ≤ C * Real.exp (b / 2 * r ^ 2)
  exact ⟨h.1.mul c, b / 2, by positivity, C * D, fun r hr => gauss_mul (hC r hr) (hD r hr) (by ring)⟩

@[fun_prop] lemma Dec.mul (h : Dec F) (k : Tame G) : Dec fun r => F r * G r :=
  (k.mul_dec h).congr fun _ _ => mul_comm _ _

@[fun_prop] lemma Dec.add (h : Dec F) (k : Dec G) : Dec fun r => F r + G r := by
  obtain ⟨c, a, ha, C, hC⟩ := h
  --> c : ContinuousOn F (Ioi 0);  a : ℝ;  ha : 0 < a;  C : ℝ
  --> hC : ∀ (r : ℝ), 0 < r → |F r| ≤ C * Real.exp (-a * r ^ 2)
  obtain ⟨d, b, hb, D, hD⟩ := k
  --> d : ContinuousOn G (Ioi 0);  b : ℝ;  hb : 0 < b;  D : ℝ
  --> hD : ∀ (r : ℝ), 0 < r → |G r| ≤ D * Real.exp (-b * r ^ 2)
  refine ⟨c.add d, min a b, lt_min ha hb, C + D, fun r hr => ?_⟩
  --> r : ℝ;  hr : 0 < r  ⊢ |(fun r => F r + G r) r| ≤ (C + D) * Real.exp (-min a b * r ^ 2)
  have := gauss_mono (b := -min a b * r ^ 2) (hC r hr) (by gcongr; /-> ⊢ min a b ≤ a -/ simp)
  --> this : |F r| ≤ C * Real.exp (-min a b * r ^ 2)
  have := gauss_mono (b := -min a b * r ^ 2) (hD r hr) (by gcongr; /-> ⊢ min a b ≤ b -/ simp)
  --> this : |G r| ≤ D * Real.exp (-min a b * r ^ 2)
  linarith [abs_add_le (F r) (G r)]

@[fun_prop] lemma Dec.neg (h : Dec F) : Dec fun r => -F r := by
  simpa using (Tame.const (-1)).mul_dec h

@[fun_prop] lemma Dec.sub (h : Dec F) (k : Dec G) : Dec fun r => F r - G r := h.add k.neg

@[fun_prop] lemma Dec.div (h : Dec F) (c : ℝ) : Dec fun r => F r / c := h.mul (.const _)

@[fun_prop] lemma Dec.sq (h : Dec F) : Dec fun r => F r ^ 2 :=
  (h.mul h.tame).congr fun _ _ => pow_two _

lemma Dec.int (h : Dec F) : Integrable F (volume.restrict (Ioi 0)) := by
  obtain ⟨c, b, hb, C, hC⟩ := h
  --> c : ContinuousOn F (Ioi 0);  b : ℝ;  hb : 0 < b;  C : ℝ
  --> hC : ∀ (r : ℝ), 0 < r → |F r| ≤ C * Real.exp (-b * r ^ 2)
  exact ((integrable_exp_neg_mul_sq hb).const_mul C).restrict.mono'
    (c.aestronglyMeasurable measurableSet_Ioi) (ae_restrict_of_forall_mem measurableSet_Ioi hC)

lemma int_congr (e : ∀ r, 0 < r → F r = G r) : ∫ r in Ioi 0, F r = ∫ r in Ioi 0, G r :=
  setIntegral_congr_fun measurableSet_Ioi e

lemma int_mono (h : Dec F) (k : Dec G) (e : ∀ r, 0 < r → F r ≤ G r) :
    ∫ r in Ioi 0, F r ≤ ∫ r in Ioi 0, G r :=
  setIntegral_mono_on h.int k.int measurableSet_Ioi e

lemma int_nonneg (e : ∀ r, 0 < r → 0 ≤ F r) : 0 ≤ ∫ r in Ioi 0, F r :=
  setIntegral_nonneg measurableSet_Ioi e

lemma int_add (h : Dec F) (k : Dec G) :
    (∫ r in Ioi 0, F r) + (∫ r in Ioi 0, G r) = ∫ r in Ioi 0, F r + G r :=
  (integral_add h.int k.int).symm

/-- Collects a linear combination of integrals into one. -/
macro "collect" : tactic =>
  `(tactic| simp (disch := fun_prop) only [← integral_const_mul, int_add])

lemma Dec.small (h : Dec F) (s : Tendsto S (𝓝[>] 0) (𝓝 0)) :
    Tendsto (fun r => S r * F r) (𝓝[>] 0) (𝓝 0) := by
  obtain ⟨C, hC⟩ := h.bounded
  --> C : ℝ;  hC : ∀ (r : ℝ), 0 < r → |F r| ≤ C
  exact s.zero_mul_isBoundedUnder_le ⟨C, eventually_map.2 (eventually_nhdsWithin_of_forall hC)⟩

lemma small_id : Tendsto (fun r : ℝ => r) (𝓝[>] 0) (𝓝 0) := tendsto_id.mono_left nhdsWithin_le_nhds

lemma int_tail (hB : Dec B) (hF : Dec F) (d : ∀ r, 0 < r → HasDerivAt B (F r) r) {a : ℝ} (ha : 0 < a) :
    ∫ r in Ioi a, F r = -B a := by
  simpa using integral_Ioi_of_hasDerivAt_of_tendsto' (fun r hr => d r (ha.trans_le hr))
    (IntegrableOn.mono_set hF.int (Ioi_subset_Ioi ha.le))
    (tendsto_zero_of_hasDerivAt_of_integrableOn_Ioi (a := 0) d hF.int hB.int)

lemma int_limit (hB : Dec B) (hF : Dec F) (d : ∀ r, 0 < r → HasDerivAt B (F r) r) :
    Tendsto B (𝓝[>] 0) (𝓝 (-∫ r in Ioi 0, F r)) := by
  refine ((aecover_Ioi_of_Ioi small_id).integral_tendsto_of_countably_generated hF.int).neg.congr' ?_
  --> ⊢ (fun x => -∫ (x : ℝ) in Ioi x, F x ∂volume.restrict (Ioi 0)) =ᶠ[𝓝[>] 0] B
  filter_upwards [self_mem_nhdsWithin] with a (ha : 0 < a)
  --> a : ℝ;  ha : 0 < a  ⊢ -∫ (x : ℝ) in Ioi a, F x ∂volume.restrict (Ioi 0) = B a
  rw [Measure.restrict_restrict_of_subset (Ioi_subset_Ioi ha.le), int_tail hB hF d ha, neg_neg]

lemma parts (hB : Dec B) (hF : Dec F) (s : Tendsto B (𝓝[>] 0) (𝓝 0))
    (d : ∀ r, 0 < r → HasDerivAt B (F r) r) : ∫ r in Ioi 0, F r = 0 := by
  simpa using tendsto_nhds_unique (int_limit hB hF d) s

lemma parts' (hB : Dec B) (hF : Dec F) (d : ∀ r, 0 < r → HasDerivAt (fun r => r * B r) (F r) r) :
    ∫ r in Ioi 0, F r = 0 :=
  parts (by fun_prop) hF (hB.small small_id) d

lemma mono_of_deriv {a b : ℝ} (hab : a ≤ b) (d : ∀ r, a ≤ r → r ≤ b → HasDerivAt B (F r) r)
    (p : ∀ r, a ≤ r → r ≤ b → 0 ≤ F r) : B a ≤ B b := by
  rcases hab.eq_or_lt with rfl | hab
  --> hab : a ≤ a;  d : ∀ (r : ℝ), a ≤ r → r ≤ a → HasDerivAt B (F r) r
  --> p : ∀ (r : ℝ), a ≤ r → r ≤ a → 0 ≤ F r  ⊢ B a ≤ B a
  · rfl
  --> hab : a < b
  obtain ⟨c, hc, e⟩ := exists_hasDerivAt_eq_slope B F hab
    (fun r hr => (d r hr.1 hr.2).continuousAt.continuousWithinAt) fun r hr => d r hr.1.le hr.2.le
  --> c : ℝ;  hc : c ∈ Ioo a b;  e : F c = (B b - B a) / (b - a)
  have := p c hc.1.le hc.2.le
  --> this : 0 ≤ F c
  rw [e, le_div_iff₀ (by linarith)] at this
  --> this : 0 * (b - a) ≤ B b - B a
  linarith

lemma abs_of_deriv {a b : ℝ} (hab : a ≤ b) (d : ∀ r, a ≤ r → HasDerivAt B (F r) r)
    (e : ∀ r, a ≤ r → HasDerivAt S (G r) r) (p : ∀ r, a ≤ r → r ≤ b → |F r| ≤ G r) :
    |B b - B a| ≤ S b - S a := by
  have := mono_of_deriv hab (fun r h _ => (e r h).fun_sub (d r h)) fun r h k => by linarith [abs_le.1 (p r h k)]
  --> this : S a - B a ≤ S b - B b
  have := mono_of_deriv hab (fun r h _ => (e r h).fun_add (d r h)) fun r h k => by linarith [abs_le.1 (p r h k)]
  --> this : S a + B a ≤ S b + B b
  rw [abs_le]; /-> ⊢ -(S b - S a) ≤ B b - B a ∧ B b - B a ≤ S b - S a -/ constructor <;> linarith

lemma lipschitz_of_deriv {a b C : ℝ} (hab : a ≤ b) (d : ∀ r, a ≤ r → HasDerivAt B (F r) r)
    (p : ∀ r, a ≤ r → r ≤ b → |F r| ≤ C) : |B b - B a| ≤ C * b - C * a :=
  abs_of_deriv hab d (fun _ _ => hasDerivAt_const_mul C) p

lemma cont_of_deriv (d : ∀ r, 0 < r → HasDerivAt B (F r) r) : ContinuousOn B (Ioi 0) :=
  fun r hr => (d r hr).continuousAt.continuousWithinAt

/-- Differentiates an explicit expression, and leaves an algebraic identity. -/
macro "differentiate" : tactic => `(tactic| (
  apply HasDerivAt.congr_deriv
  focus repeat' with_reducible first
    | assumption | exact hasDerivAt_const _ _ | exact hasDerivAt_id' _ | apply HasDerivAt.fun_add
    | apply HasDerivAt.fun_sub | apply HasDerivAt.fun_neg | apply HasDerivAt.fun_mul
    | apply HasDerivAt.div_const | apply HasDerivAt.fun_div | apply HasDerivAt.fun_pow | apply HasDerivAt.exp))

/-! ### Test functions, and weak solutions -/

def Test (η : ℝ → ℝ) : Prop := ContDiff ℝ ∞ η ∧ ∃ a b, 0 < a ∧ ∀ x, x ∉ Icc a b → η x = 0

variable {η : ℝ → ℝ}

lemma Test.hasDerivAt (h : Test η) (r : ℝ) : HasDerivAt η (deriv η r) r :=
  (h.1.differentiable (by simp) r).hasDerivAt

lemma Test.d (h : Test η) : Test (deriv η) := by
  obtain ⟨c, a, b, ha, z⟩ := h
  --> c : ContDiff ℝ ∞ η;  a b : ℝ;  ha : 0 < a;  z : ∀ x ∉ Icc a b, η x = 0
  refine ⟨(contDiff_infty_iff_deriv.1 c).2, a, b, ha, fun x hx => ?_⟩
  --> x : ℝ;  hx : x ∉ Icc a b  ⊢ deriv η x = 0
  have : η =ᶠ[𝓝 x] fun _ => 0 := eventually_of_mem (isClosed_Icc.compl_mem_nhds hx) z
  --> this : η =ᶠ[𝓝 x] fun x => 0
  simp [this.deriv_eq]

lemma dec_of_bounded (c : ContinuousOn F (Ioi 0)) {b C : ℝ} (h : ∀ r, 0 < r → F r ≠ 0 → r ≤ b ∧ |F r| ≤ C) :
    Dec F := by
  refine ⟨c, 1, one_pos, |C| * Real.exp (b ^ 2), fun r hr => ?_⟩
  --> r : ℝ;  hr : 0 < r  ⊢ |F r| ≤ |C| * Real.exp (b ^ 2) * Real.exp (-1 * r ^ 2)
  by_cases z : F r = 0
  --> z : F r = 0
  · rw [z, abs_zero]; /-> ⊢ 0 ≤ |C| * Real.exp (b ^ 2) * Real.exp (-1 * r ^ 2) -/ positivity
  --> z : ¬F r = 0
  obtain ⟨h, k⟩ := h r hr z
  --> h : r ≤ b;  k : |F r| ≤ C
  rw [mul_assoc, ← Real.exp_add]
  --> ⊢ |F r| ≤ |C| * Real.exp (b ^ 2 + -1 * r ^ 2)
  exact gauss_mono (a := 0) (by simpa using k.trans (le_abs_self C)) (by nlinarith)

lemma Test.dec (h : Test η) (c : ContinuousOn F (Ioi 0)) : Dec fun r => F r * η r := by
  obtain ⟨s, a, b, ha, z⟩ := h
  --> s : ContDiff ℝ ∞ η;  a b : ℝ;  ha : 0 < a;  z : ∀ x ∉ Icc a b, η x = 0
  have k := c.fun_mul s.continuous.continuousOn
  --> k : ContinuousOn (fun i => F i * η i) (Ioi 0)
  obtain ⟨C, hC⟩ := (isCompact_Icc (a := a) (b := b)).exists_bound_of_continuousOn
    (k.mono fun x hx => ha.trans_le hx.1)
  --> C : ℝ;  hC : ∀ x ∈ Icc a b, ‖F x * η x‖ ≤ C
  refine dec_of_bounded k (b := b) (C := C) fun r _ n => ?_
  --> r : ℝ;  x✝ : 0 < r;  n : F r * η r ≠ 0  ⊢ r ≤ b ∧ |F r * η r| ≤ C
  have : r ∈ Icc a b := by by_contra h; /-> h : r ∉ Icc a b  ⊢ False -/ simp [z r h] at n
  exact ⟨this.2, hC r this⟩

lemma Test.dec' (h : Test η) : Dec η := by simpa using h.dec (F := fun _ => 1) continuousOn_const

lemma Test.parts (h : Test η) (d : ∀ r, 0 < r → HasDerivAt B (F r) r) (c : ContinuousOn F (Ioi 0)) :
    (∫ r in Ioi 0, F r * η r) + (∫ r in Ioi 0, B r * deriv η r) = 0 := by
  have k := cont_of_deriv d
  --> k : ContinuousOn B (Ioi 0)
  rw [int_add (h.dec c) (h.d.dec k)]
  --> ⊢ ∫ (r : ℝ) in Ioi 0, F r * η r + B r * deriv η r = 0
  refine _root_.parts (h.dec k) ((h.dec c).add (h.d.dec k)) ?_ fun r hr => (d r hr).mul (h.hasDerivAt r)
  --> ⊢ Tendsto (fun r => B r * η r) (𝓝[>] 0) (𝓝 0)
  obtain ⟨-, a, b, ha, z⟩ := h
  --> a b : ℝ;  ha : 0 < a;  z : ∀ x ∉ Icc a b, η x = 0
  refine tendsto_const_nhds.congr' ?_
  --> ⊢ (fun x => 0) =ᶠ[𝓝[>] 0] fun r => B r * η r
  filter_upwards [Ioo_mem_nhdsGT ha] with r hr
  --> r : ℝ;  hr : r ∈ Ioo 0 a  ⊢ 0 = B r * η r
  simp [z r fun h => h.1.not_gt hr.2]

lemma Test.primitive (h : Test η) (i : ∫ r in Ioi 0, η r = 0) : ∃ χ, Test χ ∧ deriv χ = η := by
  obtain ⟨s, a, b, ha, z⟩ := h
  --> s : ContDiff ℝ ∞ η;  a b : ℝ;  ha : 0 < a;  z : ∀ x ∉ Icc a b, η x = 0
  have d x := (s.continuous.integral_hasStrictDerivAt 0 x).hasDerivAt
  --> d : ∀ (x : ℝ), HasDerivAt (fun u => ∫ (x : ℝ) in 0..u, η x) (η x) x
  have e := funext fun x => (d x).deriv
  --> e : (deriv fun u => ∫ (x : ℝ) in 0..u, η x) = η
  refine ⟨_, ⟨contDiff_infty_iff_deriv.2 ⟨fun x => (d x).differentiableAt, by rwa [e]⟩, a, b, ha, fun x hx => ?_⟩, e⟩
  --> x : ℝ;  hx : x ∉ Icc a b  ⊢ ∫ (x : ℝ) in 0..x, η x = 0
  rcases lt_or_ge x a with h | h
  --> h : x < a
  · rw [intervalIntegral.integral_congr (g := fun _ => 0) fun y hy =>
      z y fun k => k.1.not_gt (hy.2.trans_lt (max_lt ha h))]
    --> ⊢ ∫ (x : ℝ) in 0..x, 0 = 0
    simp
  --> h : a ≤ x
  · rw [intervalIntegral.integral_of_le (ha.le.trans h)]
    --> ⊢ ∫ (x : ℝ) in Ioc 0 x, η x ∂volume = 0
    refine (setIntegral_eq_of_subset_of_forall_sdiff_eq_zero measurableSet_Ioi Ioc_subset_Ioi_self
      fun y hy => z y ?_).symm.trans i
    --> y : ℝ;  hy : y ∈ Ioi 0 \ Ioc 0 x  ⊢ y ∉ Icc a b
    grind

lemma exists_test : ∃ η, Test η ∧ ∫ r in Ioi 0, η r = 1 := by
  let f : ContDiffBump (3 : ℝ) := ⟨1, 2, one_pos, one_lt_two⟩
  have z x (h : x ∉ Icc (1 : ℝ) 5) : f.normed volume x = 0 := by
    rw [← Function.notMem_support, f.support_normed_eq, Real.ball_eq_Ioo]
    --> ⊢ x ∉ Ioo (3 - f.rOut) (3 + f.rOut)
    exact fun k => h ⟨by linarith [k.1], by linarith [k.2]⟩
  refine ⟨_, ⟨f.contDiff_normed, 1, 5, one_pos, z⟩, ?_⟩
  --> ⊢ ∫ (r : ℝ) in Ioi 0, f.normed volume r = 1
  rw [setIntegral_eq_integral_of_forall_compl_eq_zero fun x h => z x (by grind), f.integral_normed]

lemma weak_step (cF : ContinuousOn F (Ioi 0)) (cG : ContinuousOn G (Ioi 0))
    (h : ∀ η, Test η → (∫ r in Ioi 0, F r * deriv (deriv η) r) + (∫ r in Ioi 0, G r * deriv η r) = 0) :
    ∃ c, ∀ η, Test η → (∫ r in Ioi 0, F r * deriv η r) + (∫ r in Ioi 0, (G r - c) * η r) = 0 := by
  obtain ⟨θ, hθ, i⟩ := exists_test
  --> θ : ℝ → ℝ;  hθ : Test θ;  i : ∫ (r : ℝ) in Ioi 0, θ r = 1
  refine ⟨(∫ r in Ioi 0, F r * deriv θ r) + ∫ r in Ioi 0, G r * θ r, fun η hη => ?_⟩
  --> η : ℝ → ℝ;  hη : Test η
  --> ⊢ … + ∫ (r : ℝ) in Ioi 0, (G r - ((∫ (r : ℝ) in Ioi 0, F r * deriv θ r) + ∫ (r : ℝ) in Ioi 0, G r * θ r)) * η r = 0
  set m := ∫ r in Ioi 0, η r with hm
  have t : Test fun r => η r - m * θ r := by
    obtain ⟨s, a, b, ha, z⟩ := hη
    --> s : ContDiff ℝ ∞ η;  a b : ℝ;  ha : 0 < a;  z : ∀ x ∉ Icc a b, η x = 0
    obtain ⟨s', a', b', ha', z'⟩ := hθ
    --> s' : ContDiff ℝ ∞ θ;  a' b' : ℝ;  ha' : 0 < a';  z' : ∀ x ∉ Icc a' b', θ x = 0
    refine ⟨by fun_prop, min a a', max b b', lt_min ha ha', fun x hx => ?_⟩
    --> x : ℝ;  hx : x ∉ Icc (min a a') (max b b')  ⊢ (fun r => η r - m * θ r) x = 0
    simp [z x (by grind), z' x (by grind)]
  obtain ⟨χ, hχ, e⟩ := t.primitive (by
    --> ⊢ ∫ (r : ℝ) in Ioi 0, η r - m * θ r = 0
    rw [integral_sub hη.dec'.int (hθ.dec'.int.const_mul m), integral_const_mul, i]; /-> ⊢ (∫ (a : ℝ) in Ioi 0, η a) - m * 1 = 0 -/ ring)
  --> χ : ℝ → ℝ;  hχ : Test χ;  e : deriv χ = fun r => η r - m * θ r
  have := h χ hχ
  --> this : (∫ (r : ℝ) in Ioi 0, F r * deriv (deriv χ) r) + ∫ (r : ℝ) in Ioi 0, G r * deriv χ r = 0
  have d r := ((hη.hasDerivAt r).fun_sub ((hθ.hasDerivAt r).const_mul m)).deriv
  --> d : ∀ (r : ℝ), deriv (fun i => η i - m * θ i) r = deriv η r - m * deriv θ r
  simp only [e, d, mul_sub, mul_left_comm _ m] at this
  --> this : (∫ (r : ℝ) in Ioi 0, F r * deriv η r - m * (F r * deriv θ r)) + ∫ (r : ℝ) in Ioi 0, G r * η r - m * (G r * θ r) = 0
  rw [integral_sub (hη.d.dec cF).int ((hθ.d.dec cF).int.const_mul m),
    integral_sub (hη.dec cG).int ((hθ.dec cG).int.const_mul m), integral_const_mul, integral_const_mul] at this
  --> this : ((∫ (a : ℝ) in Ioi 0, F a * deriv η a) - m * ∫ (a : ℝ) in Ioi 0, F a * deriv θ a) + ((∫ (a : ℝ) in Ioi 0, G a * η a) - m * ∫ (a : ℝ) in Ioi 0, G a * θ a) = 0
  simp only [sub_mul]
  --> ⊢ … + ∫ (r : ℝ) in Ioi 0, G r * η r - … * η r = 0
  rw [integral_sub (hη.dec cG).int (hη.dec'.int.const_mul _), integral_const_mul, ← hm]
  --> ⊢ … + ((∫ (a : ℝ) in Ioi 0, G a * η a) - … * m) = 0
  linarith

lemma weak_zero (cF : ContinuousOn F (Ioi 0)) (h : ∀ η, Test η → ∫ r in Ioi 0, F r * η r = 0) :
    ∀ r, 0 < r → F r = 0 := by
  refine Measure.eqOn_open_of_ae_eq (μ := volume) (g := fun _ => 0) ?_ isOpen_Ioi cF continuousOn_const
  --> ⊢ F =ᵐ[volume.restrict (Real.lt✝ 0)] fun x => 0
  refine (ae_restrict_iff' measurableSet_Ioi).2 (isOpen_Ioi.ae_eq_zero_of_integral_contDiff_smul_eq_zero
    (cF.locallyIntegrableOn measurableSet_Ioi) fun η s k u => ?_)
  --> η : ℝ → ℝ;  s : ContDiff ℝ ∞ η;  k : HasCompactSupport η;  u : tsupport η ⊆ Ioi 0
  --> ⊢ ∫ (x : ℝ), η x • F x = 0
  obtain ⟨a, ha, l⟩ := k.isCompact.exists_forall_le' continuousOn_id (a := 0) u
  --> a : ℝ;  ha : 0 < a;  l : ∀ b ∈ tsupport η, a ≤ id b
  obtain ⟨b, hb⟩ := k.isCompact.bddAbove
  --> b : ℝ;  hb : b ∈ upperBounds (tsupport η)
  have := h η ⟨s, a, b, ha, fun x hx => image_eq_zero_of_notMem_tsupport fun m => hx ⟨l x m, hb m⟩⟩
  --> this : ∫ (r : ℝ) in Ioi 0, F r * η r = 0
  rw [setIntegral_eq_integral_of_forall_compl_eq_zero fun x hx => by
    --> x : ℝ;  hx : x ∉ Ioi 0  ⊢ F x * η x = 0
    simp [image_eq_zero_of_notMem_tsupport fun m => hx (u m)]] at this
  --> this : ∫ (x : ℝ), F x * η x = 0
  simpa [mul_comm] using this

lemma exists_primitive (c : ContinuousOn F (Ioi 0)) : ∃ B : ℝ → ℝ, ∀ r, 0 < r → HasDerivAt B (F r) r :=
  ⟨fun x => ∫ r in 1..x, F r, fun r hr => intervalIntegral.integral_hasDerivAt_right
    (c.mono fun _ hx => (lt_min one_pos hr).trans_le hx.1).intervalIntegrable
    (c.stronglyMeasurableAtFilter isOpen_Ioi r hr) (c.continuousAt (Ioi_mem_nhds hr))⟩

lemma weak_solution (cF : ContinuousOn F (Ioi 0)) (cG : ContinuousOn G (Ioi 0))
    (h : ∀ η, Test η → ∫ r in Ioi 0, F r * deriv (deriv η) r = ∫ r in Ioi 0, G r * η r) :
    ∃ P : ℝ → ℝ, (∀ r, 0 < r → HasDerivAt F (P r) r) ∧ ∀ r, 0 < r → HasDerivAt P (G r) r := by
  obtain ⟨P, dP⟩ := exists_primitive cG
  --> P : ℝ → ℝ;  dP : ∀ (r : ℝ), 0 < r → HasDerivAt P (G r) r
  obtain ⟨c, hc⟩ := weak_step cF (cont_of_deriv dP) fun η t => by rw [h η t, t.parts dP cG]
  --> c : ℝ
  --> hc : ∀ (η : ℝ → ℝ), Test η → (∫ (r : ℝ) in Ioi 0, F r * deriv η r) + ∫ (r : ℝ) in Ioi 0, (P r - c) * η r = 0
  have cP : ContinuousOn (fun r => P r - c) (Ioi 0) := (cont_of_deriv dP).sub continuousOn_const
  obtain ⟨H, dH⟩ := exists_primitive cP
  --> H : ℝ → ℝ;  dH : ∀ (r : ℝ), 0 < r → HasDerivAt H (P r - c) r
  have cH := cont_of_deriv dH
  --> cH : ContinuousOn H (Ioi 0)
  obtain ⟨e, he⟩ := weak_step (F := fun _ => 0) continuousOn_const (cF.fun_sub cH) fun η t => by
    --> η : ℝ → ℝ;  t : Test η
    --> ⊢ (∫ (r : ℝ) in Ioi 0, 0 * deriv (deriv η) r) + ∫ (r : ℝ) in Ioi 0, (F r - H r) * deriv η r = 0
    have := t.parts dH cP
    --> this : (∫ (r : ℝ) in Ioi 0, (P r - c) * η r) + ∫ (r : ℝ) in Ioi 0, H r * deriv η r = 0
    simp only [sub_mul (F _), zero_mul, integral_zero]
    --> ⊢ 0 + ∫ (r : ℝ) in Ioi 0, F r * deriv η r - H r * deriv η r = 0
    rw [integral_sub (t.d.dec cF).int (t.d.dec cH).int]
    --> ⊢ 0 + ((∫ (a : ℝ) in Ioi 0, F a * deriv η a) - ∫ (a : ℝ) in Ioi 0, H a * deriv η a) = 0
    linarith [hc η t]
  --> e : ℝ
  --> he : ∀ (η : ℝ → ℝ), Test η → (∫ (r : ℝ) in Ioi 0, 0 * deriv η r) + ∫ (r : ℝ) in Ioi 0, (F r - H r - e) * η r = 0
  have z := weak_zero (F := fun r => F r - H r - e) (by fun_prop) (by simpa using he)
  --> z : ∀ (r : ℝ), 0 < r → F r - H r - e = 0
  refine ⟨fun r => P r - c, fun r hr => ((dH r hr).add_const e).congr_of_eventuallyEq ?_,
    fun r hr => (dP r hr).sub_const c⟩
  --> r : ℝ;  hr : 0 < r  ⊢ F =ᶠ[𝓝 r] fun x => H x + e
  filter_upwards [Ioi_mem_nhds hr] with x hx
  --> x : ℝ;  hx : x ∈ Ioi 0  ⊢ F x = H x + e
  linarith [z x hx]

end

/-! ## A bounded stationary state has moments of all orders -/

/-- `r² (V - E)` for the relative motion if `l = 1`, and for the sum of the positions if `l = 0`. -/
def pot (w l E r : ℝ) : ℝ := w ^ 2 / 4 * r ^ 4 + l * r - E * r ^ 2

@[fun_prop] lemma tame_pot (w l E : ℝ) : Tame fun r => pot w l E r := by unfold pot; /-> ⊢ Tame fun r => w ^ 2 / 4 * r ^ 4 + l * r - E * r ^ 2 -/ fun_prop

section
variable {F G u p : ℝ → ℝ} {w l E : ℝ}

lemma escapes {R c C : ℝ} (hc : 0 < c) (d : ∀ r, R ≤ r → HasDerivAt F (G r) r)
    (h : ∀ r, R ≤ r → c ≤ G r) (k : ∀ r, R ≤ r → F r ≤ C) : False := by
  have e : R ≤ R + (C - F R + 1) / c := le_add_of_nonneg_right (div_nonneg (by linarith [k R le_rfl]) hc.le)
  have := mono_of_deriv e (fun r hr _ => (d r hr).fun_sub (hasDerivAt_const_mul c)) fun r hr _ => by linarith [h r hr]
  --> this : F R - c * R ≤ F (R + (C - F R + 1) / c) - c * (R + (C - F R + 1) / c)
  rw [mul_add, mul_div_cancel₀ _ hc.ne'] at this
  --> this : F R - c * R ≤ F (R + (C - F R + 1) / c) - (c * R + (C - F R + 1))
  linarith [k _ e]

lemma from_zero {r C : ℝ} (hr : 0 < r) (s : Tendsto F (𝓝[>] 0) (𝓝 0)) (d : ∀ r, 0 < r → HasDerivAt F (G r) r)
    (h : ∀ x, 0 < x → x ≤ r → |G x| ≤ C) : |F r| ≤ C * r := by
  have : |F r - 0| ≤ C * r - C * 0 := by
    refine le_of_tendsto_of_tendsto (s.const_sub _).abs ((small_id.const_mul C).const_sub _) ?_
    --> ⊢ (fun x => |F r - F x|) ≤ᶠ[𝓝[>] 0] fun x => C * r - C * x
    filter_upwards [Ioo_mem_nhdsGT hr] with a ha
    --> a : ℝ;  ha : a ∈ Ioo 0 r  ⊢ |F r - F a| ≤ C * r - C * a
    exact lipschitz_of_deriv ha.2.le (fun x hx => d x (ha.1.trans_le hx)) fun x hx => h x (ha.1.trans_le hx)
  simpa using this

lemma dec_of_ends {a b R C D : ℝ} (c : ContinuousOn F (Ioi 0)) (hab : a < b)
    (near : ∀ r, 0 < r → r ≤ 1 → |F r| ≤ C) (far : ∀ r, R ≤ r → |F r| ≤ D * Real.exp (-b * r ^ 2)) :
    Dec fun r => Real.exp (a * r ^ 2) * F r := by
  obtain ⟨B, hB⟩ := (isCompact_Icc (a := 1) (b := R)).exists_bound_of_continuousOn
    (c.mono fun x hx => one_pos.trans_le hx.1)
  --> B : ℝ;  hB : ∀ x ∈ Icc 1 R, ‖F x‖ ≤ B
  have : ∀ r, 0 < r → |F r| ≤ max D (max B C * Real.exp (|b| * R ^ 2)) * Real.exp (-b * r ^ 2) := by
    intro r hr
    --> r : ℝ;  hr : 0 < r
    rcases le_total R r with h | h
    --> h : R ≤ r
    · exact (far r h).trans (by gcongr; /-> ⊢ D ≤ max D (max B C * Real.exp (|b| * R ^ 2)) -/ simp)
    --> h : r ≤ R
    refine le_trans ?_ (mul_le_mul_of_nonneg_right (le_max_right _ _) (Real.exp_nonneg _))
    --> ⊢ |F r| ≤ max B C * Real.exp (|b| * R ^ 2) * Real.exp (-b * r ^ 2)
    rw [mul_assoc, ← Real.exp_add]
    --> ⊢ |F r| ≤ max B C * Real.exp (|b| * R ^ 2 + -b * r ^ 2)
    have : b * r ^ 2 ≤ |b| * R ^ 2 := by gcongr; /-> ⊢ b ≤ |b| -/ exact le_abs_self b
    refine gauss_mono (a := 0) ?_ (by linarith)
    --> ⊢ |F r| ≤ max B C * Real.exp 0
    rw [Real.exp_zero, mul_one, le_max_iff]
    --> ⊢ |F r| ≤ B ∨ |F r| ≤ C
    exact (le_total 1 r).imp (fun k => hB r ⟨k, h⟩) (near r hr)
  exact ⟨by fun_prop, b - a, by linarith, _, fun r hr => gauss_mul (C := 1) (a := a) (by simp) (this r hr) (by ring)⟩

lemma near_zero {C : ℝ} (d1 : ∀ r, 0 < r → HasDerivAt u (p r) r)
    (d2 : ∀ r, 0 < r → HasDerivAt p (pot w l E r / r ^ 2 * u r) r) (h : ∀ r, 0 < r → |u r| ≤ C * √r) :
    ∃ A B, ∀ r, 0 < r → r ≤ 1 → |u r / r| ≤ A ∧ |(r * p r - u r) / r ^ 2| ≤ B := by
  obtain ⟨K, hK⟩ := (isCompact_Icc (a := (0 : ℝ)) (b := 1)).exists_bound_of_continuousOn
    (f := fun r => w ^ 2 / 4 * r ^ 3 + l - E * r) (by fun_prop)
  --> K : ℝ;  hK : ∀ x ∈ Icc 0 1, ‖w ^ 2 / 4 * x ^ 3 + l - E * x‖ ≤ K
  have K0 : 0 ≤ K := (norm_nonneg _).trans (hK 0 (by simp))
  have C0 : 0 ≤ C := by simpa using (abs_nonneg _).trans (h 1 one_pos)
  have k r (hr : 0 < r) (h1 : r ≤ 1) : |pot w l E r / r ^ 2 * u r| ≤ K * (|u r| / r) := by
    rw [show pot w l E r / r ^ 2 * u r = (w ^ 2 / 4 * r ^ 3 + l - E * r) * (u r / r) by unfold pot; /-> ⊢ (w ^ 2 / 4 * r ^ 4 + l * r - E * r ^ 2) / r ^ 2 * u r = (w ^ 2 / 4 * r ^ 3 + l - E * r) * (u r / r) -/ field_simp,
      abs_mul, abs_div (u r), abs_of_pos hr]
    --> ⊢ |w ^ 2 / 4 * r ^ 3 + l - E * r| * (|u r| / r) ≤ K * (|u r| / r)
    gcongr; /-> ⊢ |w ^ 2 / 4 * r ^ 3 + l - E * r| ≤ K -/ exact hK r ⟨hr.le, h1⟩
  obtain ⟨A, hp⟩ : ∃ A, ∀ r, 0 < r → r ≤ 1 → |p r| ≤ A := by
    refine ⟨|p 1| + 2 * K * C, fun r hr h1 => ?_⟩
    --> r : ℝ;  hr : 0 < r;  h1 : r ≤ 1  ⊢ |p r| ≤ |p 1| + 2 * K * C
    have := abs_of_deriv h1 (fun x hx => d2 x (hr.trans_le hx))
      (fun x hx => (Real.hasDerivAt_sqrt (hr.trans_le hx).ne').const_mul (2 * K * C)) fun x hx x1 => by
        --> x : ℝ;  hx : r ≤ x;  x1 : x ≤ 1  ⊢ |pot w l E x / x ^ 2 * u x| ≤ 2 * K * C * (1 / (2 * √x))
        have hx := hr.trans_le hx
        --> hx : 0 < x
        refine (k x hx x1).trans ?_
        --> ⊢ K * (|u x| / x) ≤ 2 * K * C * (1 / (2 * √x))
        grw [h x hx]
        --> ⊢ K * (C * √x / x) ≤ 2 * K * C * (1 / (2 * √x))
        rw [mul_div_assoc, Real.sqrt_div_self']
        --> ⊢ K * (C * (1 / √x)) ≤ 2 * K * C * (1 / (2 * √x))
        exact le_of_eq (by ring)
    --> this : |p 1 - p r| ≤ 2 * K * C * √1 - 2 * K * C * √r
    have z : 0 ≤ 2 * K * C * √r := by positivity
    rw [Real.sqrt_one, abs_sub_comm] at this
    --> this : |p r - p 1| ≤ 2 * K * C * 1 - 2 * K * C * √r
    linarith [abs_sub_abs_le_abs_sub (p r) (p 1)]
  have A0 : 0 ≤ A := (abs_nonneg _).trans (hp 1 one_pos le_rfl)
  have s : Tendsto u (𝓝[>] 0) (𝓝 0) :=
    squeeze_zero_norm' (eventually_nhdsWithin_of_forall h) (by simpa using small_id.sqrt.const_mul C)
  have hu r (hr : 0 < r) (h1 : r ≤ 1) : |u r| / r ≤ A :=
    (div_le_iff₀ hr).2 (from_zero hr s d1 fun x hx k => hp x hx (k.trans h1))
  refine ⟨A, K * A, fun r hr h1 => ⟨by simpa [abs_div, abs_of_pos hr] using hu r hr h1, ?_⟩⟩
  --> r : ℝ;  hr : 0 < r;  h1 : r ≤ 1  ⊢ |(r * p r - u r) / r ^ 2| ≤ K * A
  have s' : Tendsto (fun r => r * p r) (𝓝[>] 0) (𝓝 0) := small_id.zero_mul_isBoundedUnder_le
    ⟨A, eventually_map.2 (eventually_of_mem (Ioo_mem_nhdsGT one_pos) fun x hx => hp x hx.1 hx.2.le)⟩
  have := from_zero (F := fun r => r * p r - u r) (G := fun r => r * (pot w l E r / r ^ 2 * u r)) (C := r * (K * A)) hr
    (by simpa using s'.sub s) (fun x hx => by have := d1 x hx; have := d2 x hx; differentiate; /-> x : ℝ;  hx : 0 < x;  this✝ : HasDerivAt u (p x) x;  this : HasDerivAt p (pot w l E x / x ^ 2 * u x) x  ⊢ 1 * p x + x * (pot w l E x / x ^ 2 * u x) - p x = x * (pot w l E x / x ^ 2 * u x) -/ ring)
    fun x hx xr => by
      --> x : ℝ;  hx : 0 < x;  xr : x ≤ r  ⊢ |x * (pot w l E x / x ^ 2 * u x)| ≤ r * (K * A)
      rw [abs_mul, abs_of_pos hx]
      --> ⊢ x * |pot w l E x / x ^ 2 * u x| ≤ r * (K * A)
      grw [k x hx (xr.trans h1), hu x hx (xr.trans h1), xr]
  --> this : |r * p r - u r| ≤ r * (K * A) * r
  rw [abs_div, abs_of_pos (pow_pos hr 2), div_le_iff₀ (pow_pos hr 2)]
  --> ⊢ |r * p r - u r| ≤ K * A * r ^ 2
  linarith

lemma far_value {C c : ℝ} (d1 : ∀ r, 0 < r → HasDerivAt u (p r) r)
    (d2 : ∀ r, 0 < r → HasDerivAt p (pot w l E r / r ^ 2 * u r) r) (h : ∀ r, 0 < r → |u r| ≤ C)
    (c0 : 0 < c) (hc : c < w / 2) : ∃ R D, 1 ≤ R ∧ ∀ r, R ≤ r → |u r| ≤ D * Real.exp (-(c / 2) * r ^ 2) := by
  obtain ⟨R, R1, hR⟩ : ∃ R : ℝ, 1 ≤ R ∧ ∀ r, R ≤ r → c ^ 2 * r ^ 2 ≤ pot w l E r / r ^ 2 := by
    have g : 0 < w ^ 2 / 4 - c ^ 2 := by nlinarith
    refine ⟨max 1 ((|l| + |E|) / (w ^ 2 / 4 - c ^ 2)), le_max_left _ _, fun r hr => ?_⟩
    --> r : ℝ;  hr : max 1 ((|l| + |E|) / (w ^ 2 / 4 - c ^ 2)) ≤ r
    rw [max_le_iff, div_le_iff₀ g] at hr
    --> hr : 1 ≤ r ∧ |l| + |E| ≤ r * (w ^ 2 / 4 - c ^ 2)
    have r0 : 0 < r := by linarith
    have r1 : 0 ≤ r - 1 := by linarith
    rw [le_div_iff₀ (by positivity), pot]
    --> ⊢ c ^ 2 * r ^ 2 * r ^ 2 ≤ w ^ 2 / 4 * r ^ 4 + l * r - E * r ^ 2
    have := mul_le_mul_of_nonneg_right hr.2 (pow_pos r0 3).le
    --> this : (|l| + |E|) * r ^ 3 ≤ r * (w ^ 2 / 4 - c ^ 2) * r ^ 3
    have := mul_le_mul_of_nonneg_right (le_abs_self E) (sq_nonneg r)
    --> this : E * r ^ 2 ≤ |E| * r ^ 2
    have := mul_le_mul_of_nonneg_right (neg_abs_le l) r0.le
    --> this : -|l| * r ≤ l * r
    have : 0 ≤ (r - 1) * (|l| * r * (r + 1) + |E| * r ^ 2) := by positivity
    linarith
  have pos {r} (hr : R ≤ r) : 0 < r := by linarith
  have W r (hr : R ≤ r) := mul_le_mul_of_nonneg_right (hR r hr) (sq_nonneg (u r))
  --> W : ∀ (r : ℝ), R ≤ r → c ^ 2 * r ^ 2 * u r ^ 2 ≤ pot w l E r / r ^ 2 * u r ^ 2
  have mono (k : ℝ) (k0 : 0 ≤ k) (kc : k ≤ c) {a b} (ha : R ≤ a) (hb : a ≤ b) :
      u a * p a + k * a * u a ^ 2 ≤ u b * p b + k * b * u b ^ 2 := by
    refine mono_of_deriv (B := fun a => u a * p a + k * a * u a ^ 2)
      (F := fun r => (p r + k * r * u r) ^ 2 + (pot w l E r / r ^ 2 - k ^ 2 * r ^ 2 + k) * u r ^ 2) hb
      (fun r hr _ => ?_) fun r hr _ => ?_
    --> r : ℝ;  hr : a ≤ r;  x✝ : r ≤ b
    --> ⊢ HasDerivAt (fun a => u a * p a + k * a * u a ^ 2) ((p r + k * r * u r) ^ 2 + (pot w l E r / r ^ 2 - k ^ 2 * r ^ 2 + k) * u r ^ 2) r
    · have := d1 r (pos (ha.trans hr)); have := d2 r (pos (ha.trans hr)); differentiate; /-> this✝ : HasDerivAt u (p r) r;  this : HasDerivAt p (pot w l E r / r ^ 2 * u r) r  ⊢ p r * p r + u r * (pot w l E r / r ^ 2 * u r) + ((0 * r + k * 1) * u r ^ 2 + k * r * (↑2 * u r ^ (2 - 1) * p r)) = (p r + k * r * u r) ^ 2 + … -/ ring
    --> r : ℝ;  hr : a ≤ r;  x✝ : r ≤ b
    --> ⊢ 0 ≤ (p r + k * r * u r) ^ 2 + (pot w l E r / r ^ 2 - k ^ 2 * r ^ 2 + k) * u r ^ 2
    · have : 0 ≤ pot w l E r / r ^ 2 - k ^ 2 * r ^ 2 := sub_nonneg.2 (le_trans (by gcongr) (hR r (ha.trans hr)))
      positivity
  have first a (ha : R ≤ a) : u a * p a ≤ 0 := by
    by_contra! n
    --> n : 0 < u a * p a  ⊢ False
    refine escapes (R := a) (F := fun r => u r ^ 2 / 2) (G := fun r => u r * p r) (C := C ^ 2 / 2) n
      (fun r hr => ?_) (fun r hr => by simpa using mono 0 le_rfl c0.le ha hr) fun r hr => ?_
    --> r : ℝ;  hr : a ≤ r  ⊢ HasDerivAt (fun r => u r ^ 2 / 2) (u r * p r) r
    · have := d1 r (pos (ha.trans hr)); differentiate; /-> this : HasDerivAt u (p r) r  ⊢ ↑2 * u r ^ (2 - 1) * p r / 2 = u r * p r -/ ring
    --> r : ℝ;  hr : a ≤ r  ⊢ u r ^ 2 / 2 ≤ C ^ 2 / 2
    · rw [← sq_abs]; /-> ⊢ |u r| ^ 2 / 2 ≤ C ^ 2 / 2 -/ grw [h r (pos (ha.trans hr))]
  have second a (ha : R ≤ a) : u a * p a + c * a * u a ^ 2 ≤ 0 := by
    by_contra! n
    --> n : 0 < u a * p a + c * a * u a ^ 2  ⊢ False
    refine escapes (R := a) (mul_pos c0 n) (fun r hr => (d1 r (pos (ha.trans hr))).fun_mul (d2 r (pos (ha.trans hr))))
      (fun r hr => ?_) fun r hr => first r (ha.trans hr)
    --> r : ℝ;  hr : a ≤ r
    --> ⊢ c * (u a * p a + c * a * u a ^ 2) ≤ p r * p r + u r * (pot w l E r / r ^ 2 * u r)
    have r0 := pos (ha.trans hr)
    --> r0 : 0 < r
    have : c * (1 * (u a * p a + c * a * u a ^ 2)) ≤ c * (r * (c * r * u r ^ 2)) := by
      gcongr <;> linarith [mono c c0.le le_rfl ha hr, first r (ha.trans hr)]
    linarith [W r (ha.trans hr), sq_nonneg (p r)]
  refine ⟨R, |u R * Real.exp (c / 2 * R ^ 2)|, R1, fun r hr => ?_⟩
  --> r : ℝ;  hr : R ≤ r  ⊢ |u r| ≤ |u R * Real.exp (c / 2 * R ^ 2)| * Real.exp (-(c / 2) * r ^ 2)
  have := mono_of_deriv (B := fun r => -(u r * Real.exp (c / 2 * r ^ 2)) ^ 2)
    (F := fun r => 2 * Real.exp (c / 2 * r ^ 2) ^ 2 * -(u r * p r + c * r * u r ^ 2)) hr
    (fun r hr _ => by have := d1 r (pos hr); differentiate; /-> hr✝ : R ≤ r✝;  x✝ : r ≤ r✝;  this : HasDerivAt u (p r) r  ⊢ -(↑2 * (u r * Real.exp (c / 2 * r ^ 2)) ^ (2 - 1) * (p r * Real.exp (c / 2 * r ^ 2) + u r * (Real.exp (c / 2 * r ^ 2) * (0 * r ^ 2 + c / 2 * (↑2 * r ^ (2 - 1) * 1))))) = 2 * Real.exp (c / 2 * r ^ 2) ^ 2 * -(u r * p r + c * r * u r ^ 2) -/ ring)
    fun r hr _ => mul_nonneg (by positivity) (neg_nonneg.2 (second r hr))
  --> this : -(u R * Real.exp (c / 2 * R ^ 2)) ^ 2 ≤ -(u r * Real.exp (c / 2 * r ^ 2)) ^ 2
  rw [neg_le_neg_iff, sq_le_sq, abs_mul, Real.abs_exp] at this
  --> this : |u r| * Real.exp (c / 2 * r ^ 2) ≤ |u R * Real.exp (c / 2 * R ^ 2)|
  rwa [neg_mul, Real.exp_neg, le_mul_inv_iff₀ (Real.exp_pos _)]

lemma far_both {C c : ℝ} (d1 : ∀ r, 0 < r → HasDerivAt u (p r) r)
    (d2 : ∀ r, 0 < r → HasDerivAt p (pot w l E r / r ^ 2 * u r) r) (h : ∀ r, 0 < r → |u r| ≤ C)
    (c0 : 0 < c) (hc : c < w / 2) :
    ∃ R D, 1 ≤ R ∧ ∀ r, R ≤ r → |u r| + |p r| ≤ D * Real.exp (-(c / 2) * r ^ 2) := by
  obtain ⟨b, cb, hb⟩ := exists_between hc
  --> b : ℝ;  cb : c < b;  hb : b < w / 2
  obtain ⟨R, D, R1, hD⟩ := far_value d1 d2 h (c0.trans cb) hb
  --> R D : ℝ;  R1 : 1 ≤ R;  hD : ∀ (r : ℝ), R ≤ r → |u r| ≤ D * Real.exp (-(b / 2) * r ^ 2)
  obtain ⟨K, hK⟩ := (tame_pot w l E).2 ((b - c) / 2) (by linarith)
  --> K : ℝ;  hK : ∀ (r : ℝ), 0 < r → |(fun r => pot w l E r) r| ≤ K * Real.exp ((b - c) / 2 * r ^ 2)
  refine ⟨R, 3 * D + K * D, R1, fun r hr => ?_⟩
  --> r : ℝ;  hr : R ≤ r  ⊢ |u r| + |p r| ≤ (3 * D + K * D) * Real.exp (-(c / 2) * r ^ 2)
  have r0 : 0 < r := by linarith
  have le {x} (hx : r ≤ x) : -(c / 2) * x ^ 2 ≤ -(c / 2) * r ^ 2 := by
    simp only [neg_mul]; /-> ⊢ -(c / 2 * x ^ 2) ≤ -(c / 2 * r ^ 2) -/ gcongr
  have hu x (hx : r ≤ x) : |u x| ≤ D * Real.exp (-(c / 2) * r ^ 2) :=
    gauss_mono (hD x (hr.trans hx)) (le_trans (by gcongr) (le hx))
  have := lipschitz_of_deriv (a := r) (b := r + 1) (B := fun x => (r + 1 - x) * p x + u x)
    (F := fun x => (r + 1 - x) / x ^ 2 * (pot w l E x * u x)) (C := K * D * Real.exp (-(c / 2) * r ^ 2)) (by linarith)
    (fun x hx => by have := d1 x (by linarith); have := d2 x (by linarith); differentiate; ring) fun x hx k => by
      --> x : ℝ;  hx : r ≤ x;  k : x ≤ r + 1
      --> ⊢ |(r + 1 - x) / x ^ 2 * (pot w l E x * u x)| ≤ K * D * Real.exp (-(c / 2) * r ^ 2)
      refine le_trans ?_ (gauss_mono (gauss_mul (hK x (by linarith)) (hD x (hr.trans hx)) (by ring)) (le hx))
      --> ⊢ |(r + 1 - x) / x ^ 2 * (pot w l E x * u x)| ≤ |(fun r => pot w l E r) x * u x|
      rw [abs_mul, abs_of_nonneg (div_nonneg (by linarith) (sq_nonneg x))]
      --> ⊢ (r + 1 - x) / x ^ 2 * |pot w l E x * u x| ≤ |(fun r => pot w l E r) x * u x|
      exact mul_le_of_le_one_left (abs_nonneg _) (div_le_one_of_le₀ (by nlinarith) (sq_nonneg x))
  --> this : |(r + 1 - (r + 1)) * p (r + 1) + u (r + 1) - ((r + 1 - r) * p r + u r)| ≤ K * D * Real.exp (-(c / 2) * r ^ 2) * (r + 1) - K * D * Real.exp (-(c / 2) * r ^ 2) * r
  have a := abs_le.1 this
  --> a : -(K * D * Real.exp (-(c / 2) * r ^ 2) * (r + 1) - K * D * Real.exp (-(c / 2) * r ^ 2) * r) ≤ (r + 1 - (r + 1)) * p (r + 1) + u (r + 1) - ((r + 1 - r) * p r + u r) ∧ (r + 1 - (r + 1)) * p (r + 1) + u (r + 1) - ((r + 1 - r) * p r + u r) ≤ K * D * Real.exp (-(c / 2) * r ^ 2) * (r + 1) - K * D * Real.exp (-(c / 2) * r ^ 2) * r
  have b := abs_le.1 (hu r le_rfl)
  --> cb : c < b✝;  hb : b✝ < w / 2;  hD : ∀ (r : ℝ), R ≤ r → |u r| ≤ D * Real.exp (-(b✝ / 2) * r ^ 2)
  --> hK : ∀ (r : ℝ), 0 < r → |(fun r => pot w l E r) r| ≤ K * Real.exp ((b✝ - c) / 2 * r ^ 2)
  --> b : -(D * Real.exp (-(c / 2) * r ^ 2)) ≤ u r ∧ u r ≤ D * Real.exp (-(c / 2) * r ^ 2)
  have c := abs_le.1 (hu (r + 1) (by linarith))
  --> c0 : 0 < c✝;  hc : c✝ < w / 2;  cb : c✝ < b✝
  --> hK : ∀ (r : ℝ), 0 < r → |(fun r => pot w l E r) r| ≤ K * Real.exp ((b✝ - c✝) / 2 * r ^ 2)
  --> le : ∀ {x : ℝ}, r ≤ x → -(c✝ / 2) * x ^ 2 ≤ -(c✝ / 2) * r ^ 2
  --> hu : ∀ (x : ℝ), r ≤ x → |u x| ≤ D * Real.exp (-(c✝ / 2) * r ^ 2)
  --> this : … ≤ K * D * Real.exp (-(c✝ / 2) * r ^ 2) * (r + 1) - K * D * Real.exp (-(c✝ / 2) * r ^ 2) * r
  --> a : -(K * D * Real.exp (-(c✝ / 2) * r ^ 2) * (r + 1) - K * D * Real.exp (-(c✝ / 2) * r ^ 2) * r) ≤ … ∧ … ≤ K * D * Real.exp (-(c✝ / 2) * r ^ 2) * (r + 1) - K * D * Real.exp (-(c✝ / 2) * r ^ 2) * r
  --> b : -(D * Real.exp (-(c✝ / 2) * r ^ 2)) ≤ u r ∧ u r ≤ D * Real.exp (-(c✝ / 2) * r ^ 2)
  --> c : -(D * Real.exp (-(c✝ / 2) * r ^ 2)) ≤ u (r + 1) ∧ u (r + 1) ≤ D * Real.exp (-(c✝ / 2) * r ^ 2)
  --> ⊢ |u r| + |p r| ≤ (3 * D + K * D) * Real.exp (-(c✝ / 2) * r ^ 2)
  rcases abs_cases (p r) with k | k <;> linarith [hu r le_rfl]

lemma decays {C c : ℝ} (w0 : 0 < w) (d1 : ∀ r, 0 < r → HasDerivAt u (p r) r)
    (d2 : ∀ r, 0 < r → HasDerivAt p (pot w l E r / r ^ 2 * u r) r) (h : ∀ r, 0 < r → |u r| ≤ C)
    (k : ∀ r, 0 < r → |u r| ≤ C * √r) (hc : c < w / 2) :
    (Dec fun r => Real.exp (c / 2 * r ^ 2) * (u r / r)) ∧
      Dec fun r => Real.exp (c / 2 * r ^ 2) * ((r * p r - u r) / r ^ 2) := by
  obtain ⟨b, cb, hb⟩ := exists_between (max_lt hc (half_pos w0))
  --> b : ℝ;  cb : max c 0 < b;  hb : b < w / 2
  rw [max_lt_iff] at cb
  --> cb : c < b ∧ 0 < b
  obtain ⟨R, D, R1, hD⟩ := far_both d1 d2 h cb.2 hb
  --> R D : ℝ;  R1 : 1 ≤ R;  hD : ∀ (r : ℝ), R ≤ r → |u r| + |p r| ≤ D * Real.exp (-(b / 2) * r ^ 2)
  obtain ⟨A, B, n⟩ := near_zero d1 d2 k
  --> A B : ℝ;  n : ∀ (r : ℝ), 0 < r → r ≤ 1 → |u r / r| ≤ A ∧ |(r * p r - u r) / r ^ 2| ≤ B
  have cu := cont_of_deriv d1
  --> cu : ContinuousOn u (Ioi 0)
  have cp := cont_of_deriv d2
  --> cp : ContinuousOn p (Ioi 0)
  have le {x r : ℝ} (h : 1 ≤ r) : |x / r| ≤ |x| := by
    rw [abs_div]; /-> ⊢ |x| / |r| ≤ |x| -/ exact div_le_self (abs_nonneg _) (h.trans (le_abs_self r))
  constructor
  --> ⊢ Dec fun r => Real.exp (c / 2 * r ^ 2) * (u r / r)
  · exact dec_of_ends (b := b / 2) (R := R) (D := D) (cu.div continuousOn_id fun _ h => ne_of_gt h) (by linarith)
      (fun r a b => (n r a b).1) fun r hr => by linarith [le (x := u r) (R1.trans hr), hD r hr, abs_nonneg (p r)]
  --> ⊢ Dec fun r => Real.exp (c / 2 * r ^ 2) * ((r * p r - u r) / r ^ 2)
  · refine dec_of_ends (b := b / 2) (R := R) (D := D) (.div (by fun_prop) (by fun_prop) fun _ h => (pow_pos h 2).ne')
      (by linarith) (fun r a b => (n r a b).2) fun r hr => ?_
    --> r : ℝ;  hr : R ≤ r  ⊢ |(r * p r - u r) / r ^ 2| ≤ D * Real.exp (-(b / 2) * r ^ 2)
    have r1 := R1.trans hr
    --> r1 : 1 ≤ r
    rw [show (r * p r - u r) / r ^ 2 = p r / r - u r / r ^ 2 by field_simp]
    --> ⊢ |p r / r - u r / r ^ 2| ≤ D * Real.exp (-(b / 2) * r ^ 2)
    linarith [le (x := p r) r1, le (x := u r) (one_le_pow₀ r1 (n := 2)), hD r hr, abs_sub (p r / r) (u r / r ^ 2)]

end

/-! ## States of nearly lowest energy approach a stationary ground state -/

/-- A radial function `f`, with `p = (r f)'`. -/
structure Adm (f p : ℝ → ℝ) : Prop where
  smooth : ContDiffOn ℝ ∞ f (Ioi 0)
  df : Dec f
  dp : Dec p
  d : ∀ r, 0 < r → HasDerivAt (fun r => r * f r) (p r) r

/-- The expectation of `h / r²`. -/
def mean (f h : ℝ → ℝ) : ℝ := ∫ r in Ioi 0, h r * f r ^ 2

def form (U f p : ℝ → ℝ) : ℝ := ∫ r in Ioi 0, p r ^ 2 + U r * f r ^ 2

def Lowest (w l E : ℝ) : Prop := ∀ f p, Adm f p → 0 ≤ form (pot w l E) f p

structure Ground (w l E : ℝ) (f g : ℝ → ℝ) : Prop where
  w0 : 0 < w
  d1 : ∀ r, 0 < r → HasDerivAt f (g r) r
  d2 : ∀ r, 0 < r → HasDerivAt g (pot w l E r / r ^ 2 * f r - 2 * g r / r) r
  decay : ∀ c, c < w / 2 → (Dec fun r => Real.exp (c / 2 * r ^ 2) * f r) ∧ Dec fun r => Real.exp (c / 2 * r ^ 2) * g r
  lowest : Lowest w l E

section
variable {f g p U η : ℝ → ℝ} {w l E : ℝ}

lemma Adm.combine {q : ℝ → ℝ} (h : Adm f p) (k : Adm g q) (a b : ℝ) :
    Adm (fun r => a * f r + b * g r) fun r => a * p r + b * q r := by
  obtain ⟨_, _, _, d⟩ := h
  --> smooth✝ : ContDiffOn ℝ ∞ f (Ioi 0);  df✝ : Dec f;  dp✝ : Dec p
  --> d : ∀ (r : ℝ), 0 < r → HasDerivAt (fun r => r * f r) (p r) r
  obtain ⟨_, _, _, e⟩ := k
  --> smooth✝ : ContDiffOn ℝ ∞ g (Ioi 0);  df✝ : Dec g;  dp✝ : Dec q
  --> e : ∀ (r : ℝ), 0 < r → HasDerivAt (fun r => r * g r) (q r) r
  refine ⟨by fun_prop, by fun_prop, by fun_prop, fun r hr => ?_⟩
  --> r : ℝ;  hr : 0 < r  ⊢ HasDerivAt (fun r => r * (a * f r + b * g r)) (a * p r + b * q r) r
  exact (((d r hr).const_mul a).fun_add ((e r hr).const_mul b)).congr_of_eventuallyEq (.of_forall fun x => by ring)

lemma Ground.df (h : Ground w l E f g) : Dec f := by simpa using (h.decay 0 (half_pos h.w0)).1

lemma Ground.dg (h : Ground w l E f g) : Dec g := by simpa using (h.decay 0 (half_pos h.w0)).2

lemma Ground.smooth (h : Ground w l E f g) : ContDiffOn ℝ ∞ f (Ioi 0) ∧ ContDiffOn ℝ ∞ g (Ioi 0) := by
  have step {F G : ℝ → ℝ} {n : ℕ} (d : ∀ r, 0 < r → HasDerivAt F (G r) r) (c : ContDiffOn ℝ n G (Ioi 0)) :
      ContDiffOn ℝ (n + 1 : ℕ) F (Ioi 0) := by
    rw [Nat.cast_succ, contDiffOn_succ_iff_deriv_of_isOpen isOpen_Ioi]
    --> ⊢ DifferentiableOn ℝ F (Ioi 0) ∧ (↑n = ω → AnalyticOn ℝ F (Ioi 0)) ∧ ContDiffOn ℝ (↑n) (deriv F) (Ioi 0)
    exact ⟨fun r hr => (d r hr).differentiableAt.differentiableWithinAt, by simp, c.congr fun r hr => (d r hr).deriv⟩
  rw [contDiffOn_infty, contDiffOn_infty, ← forall_and]
  --> ⊢ ∀ (x : ℕ), ContDiffOn ℝ (↑x) f (Ioi 0) ∧ ContDiffOn ℝ (↑x) g (Ioi 0)
  intro n
  --> n : ℕ  ⊢ ContDiffOn ℝ (↑n) f (Ioi 0) ∧ ContDiffOn ℝ (↑n) g (Ioi 0)
  induction n with
  --> ⊢ ContDiffOn ℝ (↑0) f (Ioi 0) ∧ ContDiffOn ℝ (↑0) g (Ioi 0)
  | zero => simpa using ⟨h.df.1, h.dg.1⟩
  | succ n ih =>
    --> ih : ContDiffOn ℝ (↑n) f (Ioi 0) ∧ ContDiffOn ℝ (↑n) g (Ioi 0)
    --> ⊢ ContDiffOn ℝ (↑(n + 1)) f (Ioi 0) ∧ ContDiffOn ℝ (↑(n + 1)) g (Ioi 0)
    obtain ⟨a, b⟩ := ih
    --> a : ContDiffOn ℝ (↑n) f (Ioi 0);  b : ContDiffOn ℝ (↑n) g (Ioi 0)
    exact ⟨step h.d1 b, step h.d2 (.sub (.mul (.div (by unfold pot; fun_prop) (by fun_prop) fun _ h => (pow_pos h 2).ne') a)
      (.div (by fun_prop) (by fun_prop) fun _ h => ne_of_gt h))⟩

lemma Ground.adm (h : Ground w l E f g) : Adm f fun r => f r + r * g r := by
  have := h.df; have := h.dg
  --> this✝ : Dec f;  this : Dec g
  exact ⟨h.smooth.1, h.df, by fun_prop, fun r hr => by have := h.d1 r hr; differentiate; /-> r : ℝ;  hr : 0 < r;  this : HasDerivAt f (g r) r  ⊢ 1 * f r + r * g r = f r + r * g r -/ ring⟩

lemma Ground.form_zero (h : Ground w l E f g) : form (pot w l E) f (fun r => f r + r * g r) = 0 := by
  have := h.df; have := h.dg
  --> this✝ : Dec f;  this : Dec g
  refine parts' (B := fun r => f r * (f r + r * g r)) (h.df.mul h.adm.dp.tame) (by fun_prop) fun r hr => ?_
  --> r : ℝ;  hr : 0 < r
  --> ⊢ HasDerivAt (fun r => r * (f r * (f r + r * g r))) ((fun r => f r + r * g r) r ^ 2 + pot w l E r * f r ^ 2) r
  have := h.d1 r hr; have := h.d2 r hr
  --> this✝ : HasDerivAt f (g r) r;  this : HasDerivAt g (pot w l E r / r ^ 2 * f r - 2 * g r / r) r
  differentiate; field_simp; /-> ⊢ f r * (f r + r * g r) + (r * g r * (f r + r * g r) + f r * (r * g r + (r * g r + (f r * pot w l E r - r * g r * 2)))) = (f r + r * g r) ^ 2 + f r ^ 2 * pot w l E r -/ ring

lemma cross_zero {A B : ℕ → ℝ} {C : ℝ} (a : Tendsto A atTop (𝓝 0))
    (h : ∀ n s, 0 ≤ A n + s * B n + s ^ 2 * C) : Tendsto B atTop (𝓝 0) := by
  refine squeeze_zero_norm (a := fun n => √(4 * C * A n)) (fun n => Real.abs_le_sqrt ?_)
    (by simpa using (a.const_mul (4 * C)).sqrt)
  --> n : ℕ  ⊢ B n ^ 2 ≤ 4 * C * A n
  have := discrim_le_zero (a := C) (b := B n) (c := A n) fun s => by linarith [h n s]
  --> this : discrim C (B n) (A n) ≤ 0
  unfold discrim at this
  --> this : B n ^ 2 - 4 * C * A n ≤ 0
  linarith

lemma Adm.split (h : Adm f p) (w l E : ℝ) : form (pot w l E) f p =
    (∫ r in Ioi 0, p r ^ 2) + w ^ 2 / 4 * mean f (· ^ 4) + l * mean f (·) + -E * mean f (· ^ 2) := by
  obtain ⟨_, _, _, _⟩ := h
  --> smooth✝ : ContDiffOn ℝ ∞ f (Ioi 0);  df✝ : Dec f;  dp✝ : Dec p
  --> d✝ : ∀ (r : ℝ), 0 < r → HasDerivAt (fun r => r * f r) (p r) r
  unfold form mean pot
  --> ⊢ ∫ (r : ℝ) in Ioi 0, p r ^ 2 + (w ^ 2 / 4 * r ^ 4 + l * r - E * r ^ 2) * f r ^ 2 = (((∫ (r : ℝ) in Ioi 0, p r ^ 2) + w ^ 2 / 4 * ∫ (r : ℝ) in Ioi 0, (fun x => x ^ 4) r * f r ^ 2) + l * ∫ (r : ℝ) in Ioi 0, (fun x => x) r * f r ^ 2) + -E * ∫ (r : ℝ) in Ioi 0, (fun x => x ^ 2) r * f r ^ 2
  collect
  --> ⊢ … = ∫ (r : ℝ) in Ioi 0, p r ^ 2 + w ^ 2 / 4 * (r ^ 4 * f r ^ 2) + l * (r * f r ^ 2) + -E * (r ^ 2 * f r ^ 2)
  exact int_congr fun r _ => by ring

lemma parts_nonneg (f p : ℝ → ℝ) : 0 ≤ (∫ r in Ioi 0, p r ^ 2) ∧ 0 ≤ mean f (· ^ 4) ∧ 0 ≤ mean f (·) ∧
    0 ≤ mean f (· ^ 2) := by
  refine ⟨?_, ?_, ?_, ?_⟩ <;> exact int_nonneg fun r _ => by positivity

lemma Adm.holder (h : Adm f p) {C : ℝ} (C0 : 0 ≤ C) (hC : (∫ r in Ioi 0, p r ^ 2) + mean f (· ^ 2) ≤ C ^ 2) :
    (∀ x y, 0 < x → 0 < y → |x * f x - y * f y| ≤ C * √|x - y|) ∧
      ∀ x, 0 < x → |x * f x| ≤ C ∧ |x * f x| ≤ C * √x := by
  obtain ⟨-, df, dp, d⟩ := h
  --> df : Dec f;  dp : Dec p;  d : ∀ (r : ℝ), 0 < r → HasDerivAt (fun r => r * f r) (p r) r
  have first x y (hx : 0 < x) (hy : 0 < y) : |x * f x - y * f y| ≤ C * √|x - y| := by
    wlog k : y ≤ x generalizing x y
    --> this : ∀ (x y : ℝ), 0 < x → 0 < y → y ≤ x → |x * f x - y * f y| ≤ C * √|x - y|;  k : ¬y ≤ x
    · rw [abs_sub_comm, abs_sub_comm x]; /-> ⊢ |y * f y - x * f x| ≤ C * √|y - x| -/ exact this y x hy hx (le_of_not_ge k)
    --> k : y ≤ x
    have sub : uIcc y x ⊆ Ioi 0 := fun r hr => (lt_min hy hx).trans_le hr.1
    obtain ⟨P, dP⟩ := exists_primitive dp.sq.1
    --> P : ℝ → ℝ;  dP : ∀ (r : ℝ), 0 < r → HasDerivAt P (p r ^ 2) r
    have hP : P x - P y ≤ C ^ 2 := by
      rw [← intervalIntegral.integral_eq_sub_of_hasDerivAt (fun r hr => dP r (sub hr))
        (dp.sq.1.mono sub).intervalIntegrable, intervalIntegral.integral_of_le k]
      --> ⊢ ∫ (x : ℝ) in Ioc y x, p x ^ 2 ∂volume ≤ C ^ 2
      refine (setIntegral_mono_set dp.sq.int (.of_forall fun _ => sq_nonneg _)
        (.of_forall fun r hr => hy.trans hr.1)).trans ?_
      --> ⊢ ∫ (x : ℝ) in Ioi 0, p x ^ 2 ≤ C ^ 2
      linarith [parts_nonneg f p]
    have := discrim_le_zero (a := x - y) (b := 2 * (x * f x - y * f y)) (c := C ^ 2) fun s => by
      --> s : ℝ  ⊢ 0 ≤ (x - y) * (s * s) + 2 * (x * f x - y * f y) * s + C ^ 2
      have := mono_of_deriv k (fun r hr _ => ((dP r (hy.trans_le hr)).fun_add
        ((d r (hy.trans_le hr)).const_mul (2 * s))).fun_add (hasDerivAt_const_mul (s ^ 2)))
        fun r _ _ => by linarith [sq_nonneg (p r + s)]
      --> this : P y + 2 * s * (y * f y) + s ^ 2 * y ≤ P x + 2 * s * (x * f x) + s ^ 2 * x
      linarith
    --> this : discrim (x - y) (2 * (x * f x - y * f y)) (C ^ 2) ≤ 0
    refine abs_le_of_sq_le_sq ?_ (by positivity)
    --> ⊢ (x * f x - y * f y) ^ 2 ≤ (C * √|x - y|) ^ 2
    rw [mul_pow, Real.sq_sqrt (abs_nonneg _), abs_of_nonneg (sub_nonneg.2 k)]
    --> ⊢ (x * f x - y * f y) ^ 2 ≤ C ^ 2 * (x - y)
    unfold discrim at this
    --> this : (2 * (x * f x - y * f y)) ^ 2 - 4 * (x - y) * C ^ 2 ≤ 0
    linarith
  refine ⟨first, fun x hx => ⟨abs_le_of_sq_le_sq ?_ C0, ?_⟩⟩
  --> x : ℝ;  hx : 0 < x  ⊢ (x * f x) ^ 2 ≤ C ^ 2
  · have tp := dp.tame
    --> tp : Tame p
    have D : Dec fun r => -2 * (r * f r) * p r := by fun_prop
    have S : Dec fun r => p r ^ 2 + r ^ 2 * f r ^ 2 := by fun_prop
    have := int_tail (B := fun r => -(r * f r) ^ 2) (by fun_prop) D (fun r hr => by have := d r hr; differentiate; ring) hx
    --> this : ∫ (r : ℝ) in Ioi x, -2 * (r * f r) * p r = - -(x * f x) ^ 2
    rw [neg_neg] at this
    --> this : ∫ (r : ℝ) in Ioi x, -2 * (r * f r) * p r = (x * f x) ^ 2
    rw [mean, int_add (by fun_prop) (by fun_prop)] at hC
    --> hC : ∫ (r : ℝ) in Ioi 0, p r ^ 2 + r ^ 2 * f r ^ 2 ≤ C ^ 2
    rw [← this]
    --> ⊢ ∫ (r : ℝ) in Ioi x, -2 * (r * f r) * p r ≤ C ^ 2
    refine le_trans ?_ ((setIntegral_mono_set (s := Ioi x) S.int (.of_forall fun _ => by positivity)
      (.of_forall fun r hr => hx.trans hr)).trans hC)
    --> ⊢ ∫ (r : ℝ) in Ioi x, -2 * (r * f r) * p r ≤ ∫ (x : ℝ) in Ioi x, p x ^ 2 + x ^ 2 * f x ^ 2
    exact integral_mono (IntegrableOn.mono_set D.int (Ioi_subset_Ioi hx.le))
      (IntegrableOn.mono_set S.int (Ioi_subset_Ioi hx.le)) fun r => by linarith [sq_nonneg (p r + r * f r)]
  --> x : ℝ;  hx : 0 < x  ⊢ |x * f x| ≤ C * √x
  · have := le_of_tendsto_of_tendsto ((df.small small_id).const_sub (x * f x)).abs
      ((small_id.const_sub x).abs.sqrt.const_mul C) (eventually_nhdsWithin_of_forall fun y hy => first x y hx hy)
    --> this : |x * f x - 0| ≤ C * √|x - 0|
    simpa [abs_of_pos hx] using this

lemma subsequence {u : ℕ → ℝ → ℝ} {C : ℝ} (h : ∀ n x y, 0 < x → 0 < y → |u n x - u n y| ≤ C * √|x - y|)
    (b : ∀ n x, 0 < x → |u n x| ≤ C) : ∃ (σ : ℕ → ℕ) (v : ℝ → ℝ), StrictMono σ ∧ ContinuousOn v (Ioi 0) ∧
      ∀ x, 0 < x → Tendsto (fun n => u (σ n) x) atTop (𝓝 (v x)) := by
  obtain ⟨a, σ, hσ, t⟩ := CompactSpace.tendsto_subseq
    fun n (q : {q : ℚ // (0 : ℝ) < q}) => (⟨u n q.1, abs_le.1 (b n _ q.2)⟩ : Icc (-C) C)
  --> a : { q // 0 < ↑q } → { x // x ∈ Icc (-C) C };  σ : ℕ → ℕ;  hσ : StrictMono σ
  --> t : Tendsto ((fun n q => ⟨u n ↑↑q, ⋯⟩) ∘ σ) atTop (𝓝 a)
  have small (x : ℝ) : Tendsto (fun y => C * √|y - x|) (𝓝 x) (𝓝 0) :=
    Continuous.tendsto' (by fun_prop) _ _ (by simp)
  have : ∀ x, 0 < x → ∃ v, Tendsto (fun n => u (σ n) x) atTop (𝓝 v) := by
    refine fun x hx => cauchySeq_tendsto_of_complete (Metric.cauchySeq_iff'.2 fun ε hε => ?_)
    --> x : ℝ;  hx : 0 < x;  ε : ℝ;  hε : ε > 0  ⊢ ∃ N, ∀ n ≥ N, dist (u (σ n) x) (u (σ N) x) < ε
    obtain ⟨q, q1, q2⟩ := (Rat.denseRange_cast (𝕜 := ℝ)).mem_nhds
      ((eventually_gt_nhds hx).and ((small x).eventually (eventually_lt_nhds (show 0 < ε / 3 by positivity))))
    --> q : ℚ;  q1 : 0 < ↑q;  q2 : C * √|↑q - x| < ε / 3
    obtain ⟨N, hN⟩ := Metric.cauchySeq_iff'.1 (tendsto_pi_nhds.1 t ⟨q, q1⟩).cauchySeq (ε / 3) (by positivity)
    --> N : ℕ
    --> hN : ∀ n ≥ N, dist (((fun n q => ⟨u n ↑↑q, ⋯⟩) ∘ σ) n ⟨q, q1⟩) (((fun n q => ⟨u n ↑↑q, ⋯⟩) ∘ σ) N ⟨q, q1⟩) < ε / 3
    refine ⟨N, fun n hn => ?_⟩
    --> n : ℕ;  hn : n ≥ N
    have : |u (σ n) q - u (σ N) q| < ε / 3 := hN n hn
    rw [Real.dist_eq, abs_lt]
    --> ⊢ -ε < u (σ n) x - u (σ N) x ∧ u (σ n) x - u (σ N) x < ε
    constructor <;> linarith [abs_lt.1 this, abs_le.1 (h (σ n) q x q1 hx), abs_le.1 (h (σ N) q x q1 hx)]
  choose! v hv using this
  --> v : ℝ → ℝ;  hv : ∀ (x : ℝ), 0 < x → Tendsto (fun n => u (σ n) x) atTop (𝓝 (v x))
  refine ⟨σ, v, hσ, fun x hx => tendsto_sub_nhds_zero_iff.1 ?_, hv⟩
  --> x : ℝ;  hx : x ∈ Ioi 0  ⊢ Tendsto (fun x_1 => v x_1 - v x) (𝓝[Ioi 0] x) (𝓝 0)
  exact squeeze_zero_norm' (eventually_nhdsWithin_of_forall fun y hy =>
    le_of_tendsto' ((hv y hy).sub (hv x hx)).abs fun n => h _ y x hy hx) ((small x).mono_left nhdsWithin_le_nhds)

lemma Test.adm (t : Test η) : Adm (fun r => r⁻¹ * η r) (deriv η) := by
  have c : ContDiffOn ℝ ∞ (fun r : ℝ => r⁻¹) (Ioi 0) := contDiffOn_id.inv fun _ h => ne_of_gt h
  refine ⟨c.mul t.1.contDiffOn, t.dec c.continuousOn, t.d.dec', fun r hr => (t.hasDerivAt r).congr_of_eventuallyEq ?_⟩
  --> r : ℝ;  hr : 0 < r  ⊢ (fun r => r * (r⁻¹ * η r)) =ᶠ[𝓝 r] η
  filter_upwards [Ioi_mem_nhds hr] with x (hx : 0 < x)
  --> x : ℝ;  hx : 0 < x  ⊢ x * (x⁻¹ * η x) = η x
  field_simp

lemma limit_ground {F P : ℕ → ℝ → ℝ} {u : ℝ → ℝ} {C : ℝ} (w0 : 0 < w) (low : Lowest w l E) (adm : ∀ n, Adm (F n) (P n))
    (q : Tendsto (fun n => form (pot w l E) (F n) (P n)) atTop (𝓝 0)) (cu : ContinuousOn u (Ioi 0))
    (t : ∀ x, 0 < x → Tendsto (fun n => x * F n x) atTop (𝓝 (u x)))
    (b : ∀ n x, 0 < x → |x * F n x| ≤ C ∧ |x * F n x| ≤ C * √x) : ∃ g, Ground w l E (fun r => u r / r) g := by
  have cW : ContinuousOn (fun r => pot w l E r / r ^ 2) (Ioi 0) :=
    (tame_pot w l E).1.div (by fun_prop) fun _ h => (pow_pos h 2).ne'
  obtain ⟨p, d1, d2⟩ := weak_solution cu (cW.fun_mul cu) fun η hη => by
    --> η : ℝ → ℝ;  hη : Test η
    --> ⊢ ∫ (r : ℝ) in Ioi 0, u r * deriv (deriv η) r = ∫ (r : ℝ) in Ioi 0, pot w l E r / r ^ 2 * u r * η r
    have D : Dec fun r => pot w l E r / r ^ 2 * η r - deriv (deriv η) r := (hη.dec cW).sub hη.d.d.dec'
    have D' n := (Tame.id.mul (adm n).df.tame).mul_dec D
    --> D' : ∀ (n : ℕ), Dec fun r => r * F n r * (pot w l E r / r ^ 2 * η r - deriv (deriv η) r)
    have A := tendsto_integral_of_dominated_convergence _ (fun n => (D' n).int.1) (D.int.norm.const_mul C)
      (fun n => ae_restrict_of_forall_mem measurableSet_Ioi fun x hx => by
        --> n : ℕ;  x : ℝ;  hx : x ∈ Ioi 0
        --> ⊢ ‖x * F n x * (pot w l E x / x ^ 2 * η x - deriv (deriv η) x)‖ ≤ C * ‖pot w l E x / x ^ 2 * η x - deriv (deriv η) x‖
        rw [norm_mul]; gcongr; /-> ⊢ ‖x * F n x‖ ≤ C -/ exact (b n x hx).1)
      (ae_restrict_of_forall_mem measurableSet_Ioi fun x hx => (t x hx).mul_const _)
    --> A : Tendsto (fun n => ∫ (a : ℝ) in Ioi 0, a * F n a * (pot w l E a / a ^ 2 * η a - deriv (deriv η) a)) atTop (𝓝 (∫ (a : ℝ) in Ioi 0, u a * (pot w l E a / a ^ 2 * η a - deriv (deriv η) a)))
    have := tendsto_nhds_unique A (cross_zero (C := 1 / 4 * form (pot w l E) (fun r => r⁻¹ * η r) (deriv η)) q fun n s => by
      --> n : ℕ;  s : ℝ
      --> ⊢ 0 ≤ (form (pot w l E) (F n) (P n) + s * ∫ (a : ℝ) in Ioi 0, a * F n a * (pot w l E a / a ^ 2 * η a - deriv (deriv η) a)) + s ^ 2 * (1 / 4 * form (pot w l E) (fun r => r⁻¹ * η r) (deriv η))
      have a := low _ _ ((adm n).combine hη.adm 1 (s / 2))
      --> a : 0 ≤ form (pot w l E) (fun r => 1 * F n r + s / 2 * (r⁻¹ * η r)) fun r => 1 * P n r + s / 2 * deriv η r
      have e := hη.d.parts (adm n).d (adm n).dp.1
      --> e : (∫ (r : ℝ) in Ioi 0, P n r * deriv η r) + ∫ (r : ℝ) in Ioi 0, r * F n r * deriv (deriv η) r = 0
      refine a.trans (le_of_eq ?_)
      --> ⊢ (form (pot w l E) (fun r => 1 * F n r + s / 2 * (r⁻¹ * η r)) fun r => 1 * P n r + s / 2 * deriv η r) = …
      rw [← add_zero (_ + s ^ 2 * _), ← mul_zero s]
      --> ⊢ … = (form (pot w l E) (F n) (P n) + s * ∫ (a : ℝ) in Ioi (s * 0), …) + … + s * 0
      conv_rhs => rhs; rw [← e]
      --> ⊢ … = … + s * ((∫ (r : ℝ) in Ioi 0, P n r * deriv η r) + ∫ (r : ℝ) in Ioi 0, r * F n r * deriv (deriv η) r)
      obtain ⟨_, df, dp, _⟩ := adm n
      --> smooth✝ : ContDiffOn ℝ ∞ (F n) (Ioi 0);  df : Dec (F n);  dp : Dec (P n)
      --> d✝ : ∀ (r : ℝ), 0 < r → HasDerivAt (fun r => r * F n r) (P n r) r
      have := df.tame; have := dp.tame; have := hη.d.dec'; have := hη.d.d.dec'
      --> this✝² : Tame (F n);  this✝¹ : Tame (P n);  this✝ : Dec (deriv η);  this : Dec (deriv (deriv η))
      have k := hη.d.dec'.sq.add ((tame_pot w l E).mul_dec hη.adm.df.sq)
      --> k : Dec fun r => deriv η r ^ 2 + pot w l E r * (r⁻¹ * η r) ^ 2
      have k2 := (Tame.const (s ^ 2)).mul_dec ((Tame.const (1 / 4)).mul_dec k)
      --> k2 : Dec fun r => s ^ 2 * (1 / 4 * (deriv η r ^ 2 + pot w l E r * (r⁻¹ * η r) ^ 2))
      have k1 := (Tame.const s).mul_dec (D' n)
      --> k1 : Dec fun r => s * (r * F n r * (pot w l E r / r ^ 2 * η r - deriv (deriv η) r))
      simp only [form, mul_zero]
      --> ⊢ ∫ (r : ℝ) in Ioi 0, (1 * P n r + s / 2 * deriv η r) ^ 2 + pot w l E r * (1 * F n r + s / 2 * (r⁻¹ * η r)) ^ 2 = ((∫ (r : ℝ) in Ioi 0, P n r ^ 2 + pot w l E r * F n r ^ 2) + s * ∫ (a : ℝ) in Ioi 0, …) + s ^ 2 * (1 / 4 * ∫ (r : ℝ) in Ioi 0, deriv η r ^ 2 + pot w l E r * (r⁻¹ * η r) ^ 2) + …
      rw [int_add (by fun_prop) (by fun_prop)]
      --> ⊢ … = … + s * ∫ (r : ℝ) in Ioi 0, P n r * deriv η r + r * F n r * deriv (deriv η) r
      simp only [← integral_const_mul]
      --> ⊢ … = ((… + ∫ (a : ℝ) in Ioi 0, s * (a * F n a * …)) + ∫ (a : ℝ) in Ioi 0, s ^ 2 * (1 / 4 * (deriv η a ^ 2 + pot w l E a * (a⁻¹ * η a) ^ 2))) + ∫ (a : ℝ) in Ioi 0, s * (P n a * deriv η a + a * F n a * deriv (deriv η) a)
      rw [int_add (by fun_prop) k1, int_add (.add (by fun_prop) k1) k2,
        int_add (.add (.add (by fun_prop) k1) k2) (by fun_prop)]
      --> ⊢ … = ∫ (r : ℝ) in Ioi 0, P n r ^ 2 + pot w l E r * F n r ^ 2 + s * (r * F n r * (pot w l E r / r ^ 2 * η r - deriv (deriv η) r)) + s ^ 2 * (1 / 4 * (deriv η r ^ 2 + pot w l E r * (r⁻¹ * η r) ^ 2)) + s * (P n r * deriv η r + r * F n r * deriv (deriv η) r)
      exact int_congr fun r hr => by field_simp; /-> r : ℝ;  hr : 0 < r  ⊢ ((P n r * 2 + s * deriv η r) ^ 2 * r ^ 2 + pot w l E r * (2 * F n r * r + s * η r) ^ 2) * 4 = 2 ^ 2 * (r * (r * (P n r ^ 2 + pot w l E r * F n r ^ 2) + s * F n r * (pot w l E r * η r - r ^ 2 * deriv (deriv η) r)) * 4 + s ^ 2 * (deriv η r ^ 2 * r ^ 2 + pot w l E r * η r ^ 2) + s * r ^ 2 * 4 * (P n r * deriv η r + F n r * r * deriv (deriv η) r)) -/ ring)
    --> this : ∫ (a : ℝ) in Ioi 0, u a * (pot w l E a / a ^ 2 * η a - deriv (deriv η) a) = 0
    rw [eq_comm, ← sub_eq_zero, ← integral_sub (hη.dec (cW.fun_mul cu)).int (hη.d.d.dec cu).int]
    --> ⊢ ∫ (a : ℝ) in Ioi 0, pot w l E a / a ^ 2 * u a * η a - u a * deriv (deriv η) a = 0
    exact (int_congr fun r _ => by ring).trans this
  --> p : ℝ → ℝ;  d1 : ∀ (r : ℝ), 0 < r → HasDerivAt u (p r) r
  --> d2 : ∀ (r : ℝ), 0 < r → HasDerivAt p (pot w l E r / r ^ 2 * u r) r
  refine ⟨fun r => (r * p r - u r) / r ^ 2, w0, fun r hr => ?_, fun r hr => ?_, fun c hc => decays w0 d1 d2
    (fun r hr => le_of_tendsto' (t r hr).abs fun n => (b n r hr).1)
    (fun r hr => le_of_tendsto' (t r hr).abs fun n => (b n r hr).2) hc, low⟩
  --> r : ℝ;  hr : 0 < r  ⊢ HasDerivAt (fun r => u r / r) ((r * p r - u r) / r ^ 2) r
  all_goals have := d1 r hr; have := d2 r hr; have := hr.ne'; have := (pow_pos hr 2).ne'
  --> this✝² : HasDerivAt u (p r) r;  this✝¹ : HasDerivAt p (pot w l E r / r ^ 2 * u r) r;  this✝ : r ≠ 0
  --> this : r ^ 2 ≠ 0
  · differentiate; /-> ⊢ (p r * r - u r * 1) / r ^ 2 = (r * p r - u r) / r ^ 2 -/ ring
  --> this✝² : HasDerivAt u (p r) r;  this✝¹ : HasDerivAt p (pot w l E r / r ^ 2 * u r) r;  this✝ : r ≠ 0
  --> this : r ^ 2 ≠ 0
  --> ⊢ HasDerivAt (fun r => (r * p r - u r) / r ^ 2) (pot w l E r / r ^ 2 * (u r / r) - 2 * ((r * p r - u r) / r ^ 2) / r) r
  · differentiate; field_simp; /-> ⊢ r * (p r * r + pot w l E r * u r - p r * r) - (p r * r - u r) * ↑2 * r ^ (2 - 1) = r * (pot w l E r * u r - (p r * r - u r) * 2) -/ ring

lemma limit_moments {F P : ℕ → ℝ → ℝ} {C : ℝ} (h : Ground w l E f g) (l0 : 0 ≤ l) (adm : ∀ n, Adm (F n) (P n))
    (q : Tendsto (fun n => form (pot w l E) (F n) (P n)) atTop (𝓝 0))
    (t : ∀ x, 0 < x → Tendsto (fun n => x * F n x) atTop (𝓝 (x * f x)))
    (b : ∀ n x, 0 < x → |x * F n x| ≤ C) (hU : Tame U) (U0 : ∀ r, 0 ≤ U r ∧ U r ≤ r ^ 2 + r ^ 4) :
    Tendsto (fun n => mean (F n) U) atTop (𝓝 (mean f U)) := by
  have df := h.df; have tf := df.tame; have dg := h.dg; have w0 := h.w0
  --> df : Dec f;  tf : Tame f;  dg : Dec g;  w0 : 0 < w
  have dF n := (adm n).df
  --> dF : ∀ (n : ℕ), Dec (F n)
  have dP n := (adm n).dp
  --> dP : ∀ (n : ℕ), Dec (P n)
  have A := tendsto_integral_of_dominated_convergence (F := fun n r => Real.exp (-1 * r) * (r * F n r - r * f r) ^ 2)
    (f := fun _ => 0) _ (fun n => (Dec.int (by have := dF n; fun_prop)).1)
    ((exp_neg_integrableOn_Ioi 0 one_pos).mul_const ((C + C) ^ 2))
    (fun n => ae_restrict_of_forall_mem measurableSet_Ioi fun x hx => by
      --> n : ℕ;  x : ℝ;  hx : x ∈ Ioi 0
      --> ⊢ ‖Real.exp (-1 * x) * (x * F n x - x * f x) ^ 2‖ ≤ Real.exp (-1 * x) * (C + C) ^ 2
      rw [Real.norm_eq_abs, abs_mul, Real.abs_exp, abs_pow]
      --> ⊢ Real.exp (-1 * x) * |x * F n x - x * f x| ^ 2 ≤ Real.exp (-1 * x) * (C + C) ^ 2
      grw [abs_sub, b n x hx, le_of_tendsto' (t x hx).abs fun n => b n x hx]
      --> ⊢ 0 ≤ C + |x * f x|
      have := (abs_nonneg _).trans (b n x hx); /-> this : 0 ≤ C -/ positivity)
    (ae_restrict_of_forall_mem measurableSet_Ioi fun x hx => by
      --> x : ℝ;  hx : x ∈ Ioi 0
      --> ⊢ Tendsto (fun n => Real.exp (-1 * x) * (x * F n x - x * f x) ^ 2) atTop (𝓝 0)
      simpa using (((t x hx).sub_const (x * f x)).pow 2).const_mul (Real.exp (-1 * x)))
  --> A : Tendsto (fun n => ∫ (a : ℝ) in Ioi 0, Real.exp (-1 * a) * (a * F n a - a * f a) ^ 2) atTop (𝓝 (∫ (a : ℝ) in Ioi 0, 0))
  have B : Tendsto (fun n => mean (fun r => F n r - f r) U) atTop (𝓝 0) := by
    have := ((q.const_mul (16 / w ^ 2)).add_const (16 / w ^ 2 * form (pot w l E) f fun r => f r + r * g r)).add
      (A.const_mul (Real.exp (1 + 8 / w ^ 2 * E)))
    --> this : Tendsto (fun x => (16 / w ^ 2 * form (pot w l E) (F x) (P x) + 16 / w ^ 2 * form (pot w l E) f fun r => f r + r * g r) + Real.exp (1 + 8 / w ^ 2 * E) * ∫ (a : ℝ) in Ioi 0, Real.exp (-1 * a) * (a * F x a - a * f a) ^ 2) atTop (𝓝 ((16 / w ^ 2 * 0 + 16 / w ^ 2 * form (pot w l E) f fun r => f r + r * g r) + Real.exp (1 + 8 / w ^ 2 * E) * ∫ (a : ℝ) in Ioi 0, 0))
    refine squeeze_zero (fun n => int_nonneg fun r _ => mul_nonneg (U0 r).1 (sq_nonneg _)) (fun n => ?_)
      (this.trans (by simp [h.form_zero]))
    --> n : ℕ
    --> ⊢ mean (fun r => F n r - f r) U ≤ (16 / w ^ 2 * form (pot w l E) (F n) (P n) + 16 / w ^ 2 * form (pot w l E) f fun r => f r + r * g r) + Real.exp (1 + 8 / w ^ 2 * E) * ∫ (a : ℝ) in Ioi 0, Real.exp (-1 * a) * (a * F n a - a * f a) ^ 2
    have := dF n; have := dP n
    --> this✝ : Dec (F n);  this : Dec (P n)
    refine (le_add_of_nonneg_right (mul_nonneg (show 0 ≤ 8 / w ^ 2 by positivity)
      (h.lowest _ _ ((adm n).combine h.adm 1 1)))).trans ?_
    --> ⊢ (mean (fun r => F n r - f r) U + 8 / w ^ 2 * form (pot w l E) (fun r => 1 * F n r + 1 * f r) fun r => 1 * P n r + 1 * (f r + r * g r)) ≤ …
    unfold mean form
    --> ⊢ (∫ (r : ℝ) in Ioi 0, U r * (fun r => F n r - f r) r ^ 2) + 8 / w ^ 2 * ∫ (r : ℝ) in Ioi 0, (fun r => 1 * P n r + 1 * (f r + r * g r)) r ^ 2 + pot w l E r * (fun r => 1 * F n r + 1 * f r) r ^ 2 ≤ ((16 / w ^ 2 * ∫ (r : ℝ) in Ioi 0, P n r ^ 2 + pot w l E r * F n r ^ 2) + 16 / w ^ 2 * ∫ (r : ℝ) in Ioi 0, (fun r => f r + r * g r) r ^ 2 + pot w l E r * f r ^ 2) + …
    collect
    --> ⊢ ∫ (r : ℝ) in Ioi 0, U r * (F n r - f r) ^ 2 + 8 / w ^ 2 * ((1 * P n r + 1 * (f r + r * g r)) ^ 2 + pot w l E r * (1 * F n r + 1 * f r) ^ 2) ≤ ∫ (r : ℝ) in Ioi 0, 16 / w ^ 2 * (P n r ^ 2 + pot w l E r * F n r ^ 2) + 16 / w ^ 2 * ((f r + r * g r) ^ 2 + pot w l E r * f r ^ 2) + Real.exp (1 + 8 / w ^ 2 * E) * (Real.exp (-1 * r) * (r * F n r - r * f r) ^ 2)
    refine int_mono (by fun_prop) (by fun_prop) fun r hr => ?_
    --> r : ℝ;  hr : 0 < r
    --> ⊢ U r * (F n r - f r) ^ 2 + 8 / w ^ 2 * ((1 * P n r + 1 * (f r + r * g r)) ^ 2 + pot w l E r * (1 * F n r + 1 * f r) ^ 2) ≤ 16 / w ^ 2 * (P n r ^ 2 + pot w l E r * F n r ^ 2) + 16 / w ^ 2 * ((f r + r * g r) ^ 2 + pot w l E r * f r ^ 2) + Real.exp (1 + 8 / w ^ 2 * E) * (Real.exp (-1 * r) * (r * F n r - r * f r) ^ 2)
    have e : 1 + 8 / w ^ 2 * E - r ^ 2 ≤ Real.exp (1 + 8 / w ^ 2 * E) * Real.exp (-1 * r) := by
      rw [← Real.exp_add]; refine le_trans ?_ (Real.add_one_le_exp _); /-> ⊢ 1 + 8 / w ^ 2 * E - r ^ 2 ≤ 1 + 8 / w ^ 2 * E + -1 * r + 1 -/ nlinarith [sq_nonneg (r - 1)]
    have k : 8 / w ^ 2 * pot w l E r = 2 * r ^ 4 + 8 / w ^ 2 * l * r - 8 / w ^ 2 * E * r ^ 2 := by
      unfold pot; field_simp; /-> ⊢ 8 * (w ^ 2 * r ^ 3 + 4 * l - 4 * r * E) = 4 * (w ^ 2 * r ^ 3 * 2 + 8 * l - 8 * r * E) -/ ring
    have z : 0 ≤ 8 / w ^ 2 * l * r := by positivity
    have y : 0 ≤ 8 / w ^ 2 * (P n r - (f r + r * g r)) ^ 2 := by positivity
    linear_combination y + (F n r - f r) ^ 2 * (r ^ 2 * e + (U0 r).2 + z) - (F n r - f r) ^ 2 * k
  have X := cross_zero (B := fun n => ∫ r in Ioi 0, 2 * U r * f r * (F n r - f r)) (C := mean f U) B fun n s => by
    --> n : ℕ;  s : ℝ
    --> ⊢ 0 ≤ (mean (fun r => F n r - f r) U + s * ∫ (r : ℝ) in Ioi 0, 2 * U r * f r * (F n r - f r)) + s ^ 2 * mean f U
    have := dF n
    --> this : Dec (F n)
    unfold mean
    --> ⊢ 0 ≤ ((∫ (r : ℝ) in Ioi 0, U r * (fun r => F n r - f r) r ^ 2) + …) + s ^ 2 * ∫ (r : ℝ) in Ioi 0, U r * f r ^ 2
    collect
    --> ⊢ 0 ≤ ∫ (r : ℝ) in Ioi 0, U r * (F n r - f r) ^ 2 + s * (2 * U r * f r * (F n r - f r)) + s ^ 2 * (U r * f r ^ 2)
    exact int_nonneg fun r _ => by linarith [mul_nonneg (U0 r).1 (sq_nonneg (F n r - f r + s * f r))]
  --> X : Tendsto (fun n => ∫ (r : ℝ) in Ioi 0, 2 * U r * f r * (F n r - f r)) atTop (𝓝 0)
  refine (((B.add X).add_const (mean f U)).congr fun n => ?_).trans (by simp)
  --> n : ℕ
  --> ⊢ (mean (fun r => F n r - f r) U + ∫ (r : ℝ) in Ioi 0, 2 * U r * f r * (F n r - f r)) + mean f U = mean (F n) U
  have := dF n
  --> this : Dec (F n)
  unfold mean
  --> ⊢ ((∫ (r : ℝ) in Ioi 0, U r * (fun r => F n r - f r) r ^ 2) + …) + ∫ (r : ℝ) in Ioi 0, U r * f r ^ 2 = ∫ (r : ℝ) in Ioi 0, U r * F n r ^ 2
  collect
  --> ⊢ ∫ (r : ℝ) in Ioi 0, U r * (F n r - f r) ^ 2 + 2 * U r * f r * (F n r - f r) + U r * f r ^ 2 = ∫ (r : ℝ) in Ioi 0, U r * F n r ^ 2
  exact int_congr fun r _ => by ring

lemma Adm.null (h : Adm f p) (z : mean f (· ^ 2) = 0) (U : ℝ → ℝ) : ∫ r in Ioi 0, U r * f r = 0 := by
  have := h.df
  --> this : Dec f
  have := (integral_eq_zero_iff_of_nonneg (fun r => by positivity) (Dec.int (by fun_prop))).1 z
  --> this : (fun x => (fun x => x ^ 2) x * f x ^ 2) =ᵐ[volume.restrict (Ioi 0)] 0
  refine integral_eq_zero_of_ae ?_
  --> ⊢ (fun r => U r * f r) =ᵐ[volume.restrict (Ioi 0)] 0
  filter_upwards [this, ae_restrict_mem measurableSet_Ioi] with r e (hr : 0 < r)
  --> r : ℝ;  e : r ^ 2 * f r ^ 2 = 0 r;  hr : 0 < r  ⊢ U r * f r = 0 r
  have : f r = 0 := by simpa [hr.ne'] using e
  simp [this]

lemma Adm.normalise (h : Adm f p) : ∃ F P, Adm F P ∧
    ∀ U, mean F U = mean f U / mean f (· ^ 2) ∧ form U F P = form U f p / mean f (· ^ 2) := by
  have e := Real.sq_sqrt (inv_nonneg.2 (parts_nonneg f p).2.2.2)
  --> e : √(mean f fun x => x ^ 2)⁻¹ ^ 2 = (mean f fun x => x ^ 2)⁻¹
  generalize mean f (· ^ 2) = N at *
  --> N : ℝ;  e : √N⁻¹ ^ 2 = N⁻¹
  --> ⊢ ∃ F P, Adm F P ∧ ∀ (U : ℝ → ℝ), mean F U = mean f U / N ∧ form U F P = form U f p / N
  refine ⟨_, _, h.combine h (√N⁻¹) 0, fun U => ?_⟩
  --> U : ℝ → ℝ
  --> ⊢ mean (fun r => √N⁻¹ * f r + 0 * f r) U = mean f U / N ∧ (form U (fun r => √N⁻¹ * f r + 0 * f r) fun r => √N⁻¹ * p r + 0 * p r) = form U f p / N
  simp only [mean, form, ← integral_div, zero_mul, add_zero, mul_pow, e]
  --> ⊢ ∫ (r : ℝ) in Ioi 0, U r * (N⁻¹ * f r ^ 2) = ∫ (a : ℝ) in Ioi 0, U a * f a ^ 2 / N ∧ ∫ (r : ℝ) in Ioi 0, N⁻¹ * p r ^ 2 + U r * (N⁻¹ * f r ^ 2) = ∫ (a : ℝ) in Ioi 0, (p a ^ 2 + U a * f a ^ 2) / N
  constructor <;> exact int_congr fun r _ => by ring

/-- What holds strictly in every stationary ground state, holds in every state of nearly lowest energy. -/
theorem stability {a b : ℝ} (w0 : 0 < w) (l0 : 0 ≤ l) (low : Lowest w l E)
    (h : ∀ f g, Ground w l E f g → mean f (· ^ 2) = 1 → 0 < a + b * mean f (· ^ 4)) :
    ∃ K : ℝ, 0 ≤ K ∧ ∀ f p, Adm f p → 0 ≤ a * mean f (· ^ 2) + b * mean f (· ^ 4) + K * form (pot w l E) f p := by
  by_contra! no
  --> no : ∀ (K : ℝ), 0 ≤ K → ∃ f p, Adm f p ∧ ((a * mean f fun x => x ^ 2) + b * mean f fun x => x ^ 4) + K * form (pot w l E) f p < 0
  --> ⊢ False
  have : ∀ n : ℕ, ∃ f p, Adm f p ∧ mean f (· ^ 2) = 1 ∧ a + b * mean f (· ^ 4) ≤ 0 ∧
      form (pot w l E) f p ≤ |4 * |b| / w ^ 2 * E - a| * (1 / (n + 1)) := by
    intro n
    --> n : ℕ
    obtain ⟨f, p, adm, k⟩ := no (n + 1 + 4 * |b| / w ^ 2) (by positivity)
    --> f p : ℝ → ℝ;  adm : Adm f p
    --> k : ((a * mean f fun x => x ^ 2) + b * mean f fun x => x ^ 4) + (↑n + 1 + 4 * |b| / w ^ 2) * form (pot w l E) f p < 0
    have z : mean f (· ^ 2) ≠ 0 := fun z => by
      --> z : (mean f fun x => x ^ 2) = 0  ⊢ False
      have : mean f (· ^ 4) = 0 := (int_congr fun r _ => by ring).trans (adm.null z fun r => r ^ 4 * f r)
      rw [z, this] at k
      --> k : a * 0 + b * 0 + (↑n + 1 + 4 * |b| / w ^ 2) * form (pot w l E) f p < 0
      have := low f p adm
      --> this : 0 ≤ form (pot w l E) f p
      exact k.not_ge (by simp only [mul_zero]; /-> ⊢ 0 ≤ 0 + 0 + (↑n + 1 + 4 * |b| / w ^ 2) * form (pot w l E) f p -/ positivity)
    obtain ⟨F, P, A, e⟩ := adm.normalise
    --> F P : ℝ → ℝ;  A : Adm F P
    --> e : ∀ (U : ℝ → ℝ), (mean F U = mean f U / mean f fun x => x ^ 2) ∧ form U F P = form U f p / mean f fun x => x ^ 2
    have N : mean F (· ^ 2) = 1 := by rw [(e _).1, div_self z]
    have k : a + b * mean F (· ^ 4) + (n + 1 + 4 * |b| / w ^ 2) * form (pot w l E) F P < 0 := by
      rw [(e _).1, (e _).2]
      --> ⊢ a + b * ((mean f fun x => x ^ 4) / mean f fun x => x ^ 2) + (↑n + 1 + 4 * |b| / w ^ 2) * (form (pot w l E) f p / mean f fun x => x ^ 2) < 0
      exact lt_of_eq_of_lt (by field_simp) (div_neg_of_neg_of_pos k ((parts_nonneg f p).2.2.2.lt_of_ne' z))
    obtain ⟨T, M, V, -⟩ := parts_nonneg F P
    --> T : 0 ≤ ∫ (r : ℝ) in Ioi 0, P r ^ 2;  M : 0 ≤ mean F fun x => x ^ 4;  V : 0 ≤ mean F fun x => x
    have q := low F P A
    --> q : 0 ≤ form (pot w l E) F P
    refine ⟨F, P, A, N, (le_add_of_nonneg_right (by positivity)).trans k.le, ?_⟩
    --> ⊢ form (pot w l E) F P ≤ |4 * |b| / w ^ 2 * E - a| * (1 / (↑n + 1))
    rw [mul_one_div, le_div_iff₀ (by positivity)]
    --> ⊢ form (pot w l E) F P * (↑n + 1) ≤ |4 * |b| / w ^ 2 * E - a|
    refine le_trans ?_ (le_abs_self _)
    --> ⊢ form (pot w l E) F P * (↑n + 1) ≤ 4 * |b| / w ^ 2 * E - a
    have : 4 * |b| / w ^ 2 * (w ^ 2 / 4 * mean F (· ^ 4)) ≤ 4 * |b| / w ^ 2 * (form (pot w l E) F P + E) := by
      gcongr; rw [A.split, N]; /-> ⊢ (w ^ 2 / 4 * mean F fun x => x ^ 4) ≤ (((∫ (r : ℝ) in Ioi 0, P r ^ 2) + w ^ 2 / 4 * mean F fun x => x ^ 4) + l * mean F fun x => x) + -E * 1 + E -/ linarith [mul_nonneg l0 V]
    rw [← mul_assoc, show 4 * |b| / w ^ 2 * (w ^ 2 / 4) = |b| by field_simp] at this
    --> this : (|b| * mean F fun x => x ^ 4) ≤ 4 * |b| / w ^ 2 * (form (pot w l E) F P + E)
    linarith [mul_le_mul_of_nonneg_right (neg_abs_le b) M]
  choose F P adm N neg q using this
  --> F P : ℕ → ℝ → ℝ;  adm : ∀ (n : ℕ), Adm (F n) (P n);  N : ∀ (n : ℕ), (mean (F n) fun x => x ^ 2) = 1
  --> neg : ∀ (n : ℕ), (a + b * mean (F n) fun x => x ^ 4) ≤ 0
  --> q : ∀ (n : ℕ), form (pot w l E) (F n) (P n) ≤ |4 * |b| / w ^ 2 * E - a| * (1 / (↑n + 1))
  generalize hD : |4 * |b| / w ^ 2 * E - a| = D at q
  --> D : ℝ;  hD : |4 * |b| / w ^ 2 * E - a| = D
  --> q : ∀ (n : ℕ), form (pot w l E) (F n) (P n) ≤ D * (1 / (↑n + 1))
  have D0 : 0 ≤ D := hD ▸ abs_nonneg _
  have q0 : Tendsto (fun n => form (pot w l E) (F n) (P n)) atTop (𝓝 0) :=
    squeeze_zero (fun n => low _ _ (adm n)) q (by simpa using tendsto_one_div_add_atTop_nhds_zero_nat.const_mul D)
  have H n := (adm n).holder (C := √(D + |E| + 1)) (Real.sqrt_nonneg _) (by
    --> n : ℕ  ⊢ ((∫ (r : ℝ) in Ioi 0, P n r ^ 2) + mean (F n) fun x => x ^ 2) ≤ √(D + |E| + 1) ^ 2
    have := (q n).trans (mul_le_of_le_one_right D0 (div_le_one_of_le₀ (by simp) (by positivity)))
    --> this : form (pot w l E) (F n) (P n) ≤ D
    obtain ⟨T, M, V, -⟩ := parts_nonneg (F n) (P n)
    --> T : 0 ≤ ∫ (r : ℝ) in Ioi 0, P n r ^ 2;  M : 0 ≤ mean (F n) fun x => x ^ 4
    --> V : 0 ≤ mean (F n) fun x => x
    rw [(adm n).split, N] at this
    --> this : (((∫ (r : ℝ) in Ioi 0, P n r ^ 2) + w ^ 2 / 4 * mean (F n) fun x => x ^ 4) + l * mean (F n) fun x => x) + -E * 1 ≤ D
    rw [Real.sq_sqrt (by positivity), N]
    --> ⊢ (∫ (r : ℝ) in Ioi 0, P n r ^ 2) + 1 ≤ D + |E| + 1
    linarith [mul_nonneg l0 V, mul_nonneg (sq_nonneg w) M, le_abs_self E])
  --> H : ∀ (n : ℕ), (∀ (x y : ℝ), 0 < x → 0 < y → |x * F n x - y * F n y| ≤ √(D + |E| + 1) * √|x - y|) ∧ ∀ (x : ℝ), 0 < x → |x * F n x| ≤ √(D + |E| + 1) ∧ |x * F n x| ≤ √(D + |E| + 1) * √x
  obtain ⟨σ, u, hσ, cu, t⟩ := subsequence (fun n => (H n).1) fun n x hx => ((H n).2 x hx).1
  --> σ : ℕ → ℕ;  u : ℝ → ℝ;  hσ : StrictMono σ;  cu : ContinuousOn u (Ioi 0)
  --> t : ∀ (x : ℝ), 0 < x → Tendsto (fun n => x * F (σ n) x) atTop (𝓝 (u x))
  obtain ⟨g, G⟩ := limit_ground w0 low (fun n => adm (σ n)) (q0.comp hσ.tendsto_atTop) cu t fun n => (H _).2
  --> g : ℝ → ℝ;  G : Ground w l E (fun r => u r / r) g
  have L {U} := limit_moments (U := U) G l0 (fun n => adm (σ n)) (q0.comp hσ.tendsto_atTop)
    (fun x hx => by rw [mul_div_cancel₀ _ hx.ne']; exact t x hx) fun n x hx => ((H _).2 x hx).1
  --> L : ∀ {U : ℝ → ℝ}, Tame U → (∀ (r : ℝ), 0 ≤ U r ∧ U r ≤ r ^ 2 + r ^ 4) → Tendsto (fun n => mean (F (σ n)) U) atTop (𝓝 (mean (fun r => u r / r) U))
  have L2 := L (Tame.id.pow 2) fun r => ⟨by positivity, le_add_of_nonneg_right (by positivity)⟩
  --> L2 : Tendsto (fun n => mean (F (σ n)) fun r => r ^ 2) atTop (𝓝 (mean (fun r => u r / r) fun r => r ^ 2))
  have L4 := L (Tame.id.pow 4) fun r => ⟨by positivity, le_add_of_nonneg_left (by positivity)⟩
  --> L4 : Tendsto (fun n => mean (F (σ n)) fun r => r ^ 4) atTop (𝓝 (mean (fun r => u r / r) fun r => r ^ 4))
  simp only [N, tendsto_const_nhds_iff] at L2
  --> L2 : 1 = mean (fun r => u r / r) fun r => r ^ 2
  exact (h _ _ G L2.symm).not_ge (le_of_tendsto' ((L4.const_mul b).const_add a) fun n => neg _)

lemma Test.adm' (t : Test η) : Adm η fun r => η r + r * deriv η r := by
  have := t.dec'; have := t.d.dec'
  --> this✝ : Dec η;  this : Dec (deriv η)
  exact ⟨t.1.contDiffOn, t.dec', by fun_prop, fun r hr => by have := t.hasDerivAt r; differentiate; /-> r : ℝ;  hr : 0 < r;  this : HasDerivAt η (deriv η r) r  ⊢ 1 * η r + r * deriv η r = η r + r * deriv η r -/ ring⟩

lemma form_radial (df : Dec f) (dg : Dec g) (d : ∀ r, 0 < r → HasDerivAt f (g r) r) (hU : Tame U) :
    form U f (fun r => f r + r * g r) = ∫ r in Ioi 0, r ^ 2 * g r ^ 2 + U r * f r ^ 2 := by
  have := df.tame
  --> this : Tame f
  have := parts' (F := fun r => f r ^ 2 + 2 * r * f r * g r) df.sq (by fun_prop) fun r hr => by
    --> r : ℝ;  hr : 0 < r  ⊢ HasDerivAt (fun r => r * f r ^ 2) (f r ^ 2 + 2 * r * f r * g r) r
    have := d r hr; differentiate; /-> this : HasDerivAt f (g r) r  ⊢ 1 * f r ^ 2 + r * (↑2 * f r ^ (2 - 1) * g r) = f r ^ 2 + 2 * r * f r * g r -/ ring
  --> this : ∫ (r : ℝ) in Ioi 0, f r ^ 2 + 2 * r * f r * g r = 0
  refine Eq.trans ?_ (add_eq_left.2 this)
  --> ⊢ (form U f fun r => f r + r * g r) = (∫ (r : ℝ) in Ioi 0, r ^ 2 * g r ^ 2 + U r * f r ^ 2) + ∫ (r : ℝ) in Ioi 0, f r ^ 2 + 2 * r * f r * g r
  collect
  --> ⊢ (form U f fun r => f r + r * g r) = ∫ (r : ℝ) in Ioi 0, r ^ 2 * g r ^ 2 + U r * f r ^ 2 + (f r ^ 2 + 2 * r * f r * g r)
  exact int_congr fun r _ => by ring

lemma Adm.cutoff (h : Adm f p) (hU : Tame U) (neg : form U f p < 0) :
    ∃ η, Test η ∧ ∫ r in Ioi 0, r ^ 2 * deriv η r ^ 2 + U r * η r ^ 2 < 0 := by
  obtain ⟨s, cs, s0, s1, sb⟩ : ∃ s : ℝ → ℝ, ContDiff ℝ ∞ s ∧ (∀ x, x < 1 → s x = 0) ∧ (∀ x, 2 < x → s x = 1) ∧ ∀ x, |s x| ≤ 1 :=
    ⟨fun x => Real.smoothTransition (x - 1), Real.smoothTransition.contDiff.comp (by fun_prop),
      fun x hx => Real.smoothTransition.zero_of_nonpos (by linarith),
      fun x hx => Real.smoothTransition.one_of_one_le (by linarith),
      fun x => by rw [abs_of_nonneg (Real.smoothTransition.nonneg _)]; /-> x : ℝ  ⊢ (x - 1).smoothTransition ≤ 1 -/ exact Real.smoothTransition.le_one _⟩
  have ds x := (cs.differentiable (by simp) x).hasDerivAt
  --> ds : ∀ (x : ℝ), HasDerivAt s (deriv s x) x
  have d0 x (hx : x < 1) : deriv s x = 0 := by
    simp [EventuallyEq.deriv_eq (f := fun _ => (0 : ℝ)) (eventually_of_mem (Iio_mem_nhds hx) s0)]
  have d1 x (hx : 2 < x) : deriv s x = 0 := by
    simp [EventuallyEq.deriv_eq (f := fun _ => (1 : ℝ)) (eventually_of_mem (Ioi_mem_nhds hx) s1)]
  have t : Test (deriv s) := ⟨(contDiff_infty_iff_deriv.1 cs).2, 1, 2, one_pos, by grind⟩
  obtain ⟨C, hC⟩ := (Tame.id.mul_dec t.dec').bounded
  --> C : ℝ;  hC : ∀ (r : ℝ), 0 < r → |r * deriv s r| ≤ C
  have test n (hn : 0 < n) : Test fun r => (s (n * r) - s (r / n)) * f r := by
    have z r (hr : r < min n (1 / n)) : (s (n * r) - s (r / n)) * f r = 0 := by
      rw [lt_min_iff, lt_div_iff₀' hn, ← div_lt_one hn] at hr
      --> hr : r / n < 1 ∧ n * r < 1
      simp [s0 _ hr.1, s0 _ hr.2]
    have a0 : 0 < min n (1 / n) := by positivity
    refine ⟨contDiff_iff_contDiffAt.2 fun r => ?_, _, max (2 * n) (2 / n), a0, fun r hr => ?_⟩
    --> r : ℝ  ⊢ ContDiffAt ℝ ∞ (fun r => (s (n * r) - s (r / n)) * f r) r
    · rcases lt_or_ge 0 r with hr | hr
      --> hr : 0 < r
      · exact .mul (by fun_prop) (h.smooth.contDiffAt (Ioi_mem_nhds hr))
      --> hr : r ≤ 0
      · exact contDiffAt_const.congr_of_eventuallyEq (eventually_of_mem (Iio_mem_nhds (hr.trans_lt a0)) z)
    --> r : ℝ;  hr : r ∉ Icc (min n (1 / n)) (max (2 * n) (2 / n))
    --> ⊢ (fun r => (s (n * r) - s (r / n)) * f r) r = 0
    · rw [mem_Icc, not_and_or, not_le, not_le, max_lt_iff, div_lt_iff₀' hn, ← lt_div_iff₀ hn] at hr
      --> hr : r < min n (1 / n) ∨ 2 < r / n ∧ 2 < n * r
      exact hr.elim (z r) fun hr => by simp [s1 _ hr.1, s1 _ hr.2]
  have e n (hn : 0 < n) r (hr : 0 < r) : (s (n * r) - s (r / n)) * f r + r * deriv (fun r => (s (n * r) - s (r / n)) * f r) r =
      (s (n * r) - s (r / n)) * p r + (n * r * deriv s (n * r) - r / n * deriv s (r / n)) * f r := by
    have := (((ds _).comp r (hasDerivAt_const_mul n)).fun_sub ((ds _).comp r ((hasDerivAt_id' r).div_const n))).fun_mul (h.d r hr)
    --> this : HasDerivAt (fun i => ((s ∘ fun y => n * y) i - (s ∘ fun x => x / n) i) * (i * f i)) ((deriv s (n * r) * n - deriv s (r / n) * (1 / n)) * (r * f r) + ((s ∘ fun y => n * y) r - (s ∘ fun x => x / n) r) * p r) r
    refine (((test n hn).adm'.d r hr).unique (this.congr_of_eventuallyEq (.of_forall fun x => ?_))).trans ?_ <;>
      simp only [Function.comp] <;> ring
  obtain ⟨-, df, dp, -⟩ := h
  --> df : Dec f;  dp : Dec p
  have : Tendsto (fun n => form U (fun r => (s (n * r) - s (r / n)) * f r) fun r =>
      (s (n * r) - s (r / n)) * f r + r * deriv (fun r => (s (n * r) - s (r / n)) * f r) r) atTop (𝓝 (form U f p)) := by
    refine tendsto_integral_filter_of_dominated_convergence (fun r => 8 * p r ^ 2 + 8 * C ^ 2 * f r ^ 2 + 4 * |U r * f r ^ 2|) ?_ ?_
      ((Dec.int (by fun_prop)).add ((hU.mul_dec df.sq).int.abs.const_mul 4))
      (ae_restrict_of_forall_mem measurableSet_Ioi fun r (hr : 0 < r) => tendsto_const_nhds.congr' ?_)
    --> ⊢ ∀ᶠ (n : ℝ) in atTop, AEStronglyMeasurable (fun r => (fun r => …) r ^ 2 + U r * (fun r => (s (n * r) - s (r / n)) * f r) r ^ 2) (volume.restrict (Ioi 0))
    · filter_upwards [eventually_gt_atTop 0] with n hn
      --> n : ℝ;  hn : 0 < n
      --> ⊢ AEStronglyMeasurable (fun r => ((s (n * r) - s (r / n)) * f r + …) ^ 2 + U r * ((s (n * r) - s (r / n)) * f r) ^ 2) (volume.restrict (Ioi 0))
      exact ((test n hn).adm'.dp.sq.add (hU.mul_dec (test n hn).dec'.sq)).int.1
    --> ⊢ ∀ᶠ (n : ℝ) in atTop, ∀ᵐ (a : ℝ) ∂volume.restrict (Ioi 0), ‖(fun r => …) a ^ 2 + U a * (fun r => (s (n * r) - s (r / n)) * f r) a ^ 2‖ ≤ 8 * p a ^ 2 + 8 * C ^ 2 * f a ^ 2 + 4 * |U a * f a ^ 2|
    · filter_upwards [eventually_gt_atTop 0] with n hn
      --> n : ℝ;  hn : 0 < n
      --> ⊢ ∀ᵐ (a : ℝ) ∂volume.restrict (Ioi 0), ‖((s (n * a) - s (a / n)) * f a + a * deriv … a) ^ 2 + U a * ((s (n * a) - s (a / n)) * f a) ^ 2‖ ≤ …
      refine ae_restrict_of_forall_mem measurableSet_Ioi fun r (hr : 0 < r) => ?_
      --> r : ℝ;  hr : 0 < r
      --> ⊢ ‖((s (n * r) - s (r / n)) * f r + r * deriv … r) ^ 2 + U r * ((s (n * r) - s (r / n)) * f r) ^ 2‖ ≤ 8 * p r ^ 2 + 8 * C ^ 2 * f r ^ 2 + 4 * |U r * f r ^ 2|
      have a : |s (n * r) - s (r / n)| ≤ 2 := by grw [abs_sub, sb, sb]; /-> ⊢ 1 + 1 ≤ 2 -/ norm_num
      have b : |n * r * deriv s (n * r) - r / n * deriv s (r / n)| ≤ C + C :=
        (abs_sub _ _).trans (add_le_add (hC _ (by positivity)) (hC _ (by positivity)))
      rw [e n hn r hr, Real.norm_eq_abs]
      --> ⊢ |((s (n * r) - s (r / n)) * p r + (n * r * deriv s (n * r) - r / n * deriv s (r / n)) * f r) ^ 2 + …| ≤ …
      grw [abs_add_le, abs_pow, abs_add_le]
      --> ⊢ (|(s (n * r) - s (r / n)) * p r| + |…|) ^ 2 + |…| ≤ …
      simp only [abs_mul, abs_pow]
      --> ⊢ (|s (n * r) - s (r / n)| * |p r| + |n * r * deriv s (n * r) - r / n * deriv s (r / n)| * |f r|) ^ 2 + |U r| * (|s (n * r) - s (r / n)| * |f r|) ^ 2 ≤ 8 * p r ^ 2 + 8 * C ^ 2 * f r ^ 2 + 4 * (|U r| * |f r| ^ 2)
      grw [a, b]
      --> ⊢ (2 * |p r| + (C + C) * |f r|) ^ 2 + |U r| * (2 * |f r|) ^ 2 ≤ …
      rw [← sq_abs (p r), ← sq_abs (f r)]
      --> ⊢ … ≤ 8 * |p r| ^ 2 + 8 * C ^ 2 * |f r| ^ 2 + 4 * (|U r| * |f r| ^ 2)
      linarith [sq_nonneg (|p r| - C * |f r|)]
    --> r : ℝ;  hr : 0 < r
    --> ⊢ (fun x => p r ^ 2 + U r * f r ^ 2) =ᶠ[atTop] fun n => (fun r => …) r ^ 2 + U r * (fun r => (s (n * r) - s (r / n)) * f r) r ^ 2
    · filter_upwards [eventually_gt_atTop r, eventually_gt_atTop (2 / r)] with n a b
      --> n : ℝ;  a : r < n;  b : 2 / r < n
      --> ⊢ p r ^ 2 + U r * f r ^ 2 = ((s (n * r) - s (r / n)) * f r + …) ^ 2 + U r * ((s (n * r) - s (r / n)) * f r) ^ 2
      have hn := hr.trans a
      --> hn : 0 < n
      rw [← div_lt_one hn] at a
      --> a : r / n < 1
      rw [div_lt_iff₀ hr] at b
      --> b : 2 < n * r
      rw [e n hn r hr]
      --> ⊢ p r ^ 2 + U r * f r ^ 2 = ((s (n * r) - s (r / n)) * p r + (n * r * deriv s (n * r) - r / n * deriv s (r / n)) * f r) ^ 2 + …
      simp [s0 _ a, d0 _ a, s1 _ b, d1 _ b]
  obtain ⟨n, hn, k⟩ := ((eventually_gt_atTop 0).and (this.eventually (eventually_lt_nhds neg))).exists
  --> n : ℝ;  hn : 0 < n
  --> k : (form U (fun r => (s (n * r) - s (r / n)) * f r) fun r => (s (n * r) - s (r / n)) * f r + r * deriv (fun r => (s (n * r) - s (r / n)) * f r) r) < 0
  have t := test n hn
  --> t : Test fun r => (s (n * r) - s (r / n)) * f r
  exact ⟨_, t, by rwa [form_radial t.dec' t.d.dec' (fun r _ => t.hasDerivAt r) hU] at k⟩

/-- The infimum of the radial energy. -/
theorem exists_lowest (w : ℝ) (l0 : 0 ≤ l) : ∃ E, Lowest w l E ∧ ∀ E', E < E' →
    ∃ η, Test η ∧ ∫ r in Ioi 0, r ^ 2 * deriv η r ^ 2 + pot w l E' r * η r ^ 2 < 0 := by
  have zero : Lowest w l 0 := fun f p h => by
    --> f p : ℝ → ℝ;  h : Adm f p  ⊢ 0 ≤ form (pot w l 0) f p
    obtain ⟨T, M, V, -⟩ := parts_nonneg f p
    --> T : 0 ≤ ∫ (r : ℝ) in Ioi 0, p r ^ 2;  M : 0 ≤ mean f fun x => x ^ 4;  V : 0 ≤ mean f fun x => x
    rw [h.split, neg_zero, zero_mul]; /-> ⊢ 0 ≤ (((∫ (r : ℝ) in Ioi 0, p r ^ 2) + w ^ 2 / 4 * mean f fun x => x ^ 4) + l * mean f fun x => x) + 0 -/ positivity
  have bdd : BddAbove {E | Lowest w l E} := by
    obtain ⟨η, t, i⟩ := exists_test
    --> η : ℝ → ℝ;  t : Test η;  i : ∫ (r : ℝ) in Ioi 0, η r = 1
    have z : 0 < mean η (· ^ 2) := (parts_nonneg η η).2.2.2.lt_of_ne' fun z => by
      --> z : (mean η fun x => x ^ 2) = 0  ⊢ False
      simpa [i] using t.adm'.null z fun _ => 1
    refine ⟨form (pot w l 0) η (fun r => η r + r * deriv η r) / mean η (· ^ 2), fun E h => (le_div_iff₀ z).2 ?_⟩
    --> E : ℝ;  h : E ∈ {E | Lowest w l E}
    --> ⊢ (E * mean η fun x => x ^ 2) ≤ form (pot w l 0) η fun r => η r + r * deriv η r
    have := h _ _ t.adm'
    --> this : 0 ≤ form (pot w l E) η fun r => η r + r * deriv η r
    rw [t.adm'.split] at this ⊢
    --> this : 0 ≤ (((∫ (r : ℝ) in Ioi 0, (η r + r * deriv η r) ^ 2) + w ^ 2 / 4 * mean η fun x => x ^ 4) + l * mean η fun x => x) + -E * mean η fun x => x ^ 2
    --> ⊢ (E * mean η fun x => x ^ 2) ≤ (((∫ (r : ℝ) in Ioi 0, (η r + r * deriv η r) ^ 2) + w ^ 2 / 4 * mean η fun x => x ^ 4) + l * mean η fun x => x) + -0 * mean η fun x => x ^ 2
    linarith
  have closed : IsClosed {E | Lowest w l E} := by
    simp only [Lowest, ofPred_forall]
    --> ⊢ IsClosed (⋂ i, ⋂ i_1, ⋂ (_ : Adm i i_1), {x | 0 ≤ form (pot w l x) i i_1})
    refine isClosed_iInter fun f => isClosed_iInter fun p => isClosed_iInter fun h => isClosed_le continuous_const ?_
    --> f p : ℝ → ℝ;  h : Adm f p  ⊢ Continuous fun x => form (pot w l x) f p
    simp only [h.split]; /-> ⊢ Continuous fun x => (((∫ (r : ℝ) in Ioi 0, p r ^ 2) + w ^ 2 / 4 * mean f fun x => x ^ 4) + l * mean f fun x => x) + -x * mean f fun x => x ^ 2 -/ fun_prop
  refine ⟨_, closed.csSup_mem ⟨0, zero⟩ bdd, fun E' h => ?_⟩
  --> E' : ℝ;  h : sSup {E | Lowest w l E} < E'
  have : ¬Lowest w l E' := notMem_of_csSup_lt h bdd
  simp only [Lowest, not_forall, not_le] at this
  --> this : ∃ x x_1, ∃ (_ : Adm x x_1), form (pot w l E') x x_1 < 0
  obtain ⟨f, p, a, n⟩ := this
  --> f p : ℝ → ℝ;  a : Adm f p;  n : form (pot w l E') f p < 0
  exact a.cutoff (tame_pot _ _ _) n

end

/-! ## The full Hamiltonian in six dimensions separates -/

abbrev Pair := Fin 2 → Space

abbrev axis (k : Fin 3) : Space := EuclideanSpace.single k 1

lemma polar_nonneg {F : Space → ℝ} (h : ∀ n : Space, ‖n‖ = 1 → 0 ≤ ∫ r in Ioi (0 : ℝ), r ^ 2 * F (r • n)) :
    0 ≤ ∫ x, F x := …  -- left out, as it's proved elsewhere

lemma dec_of_compact {F : ℝ → ℝ} (c : Continuous F) (k : HasCompactSupport F) : Dec F := by
  obtain ⟨b, hb⟩ := k.isCompact.bddAbove
  --> b : ℝ;  hb : b ∈ upperBounds (tsupport F)
  obtain ⟨C, hC⟩ := k.exists_bound_of_continuous c
  --> C : ℝ;  hC : ∀ (x : ℝ), ‖F x‖ ≤ C
  exact dec_of_bounded c.continuousOn fun r _ n => ⟨hb (subset_tsupport _ n), hC r⟩

lemma lift_space {U V : ℝ → ℝ} (hU : Tame U) (e : ∀ r, 0 < r → U r = r ^ 2 * V r)
    (h : ∀ f p, Adm f p → 0 ≤ form U f p) {φ : Space → ℝ} (s : ContDiff ℝ ∞ φ) (k : HasCompactSupport φ) :
    0 ≤ ∫ x, ∑ i, fderiv ℝ φ x (axis i) ^ 2 + V ‖x‖ * φ x ^ 2 := by
  refine polar_nonneg fun n hn => ?_
  --> n : Space;  hn : ‖n‖ = 1
  --> ⊢ 0 ≤ ∫ (r : ℝ) in Ioi 0, r ^ 2 * (∑ i, (fderiv ℝ φ (r • n)) (axis i) ^ 2 + V ‖r • n‖ * φ (r • n) ^ 2)
  have emb : IsClosedEmbedding fun r : ℝ => r • n := isClosedEmbedding_smul_left (by rintro rfl; /-> hn : ‖0‖ = 1  ⊢ False -/ simp at hn)
  have df : Dec fun r => φ (r • n) := dec_of_compact (s.continuous.comp emb.continuous) (k.comp_isClosedEmbedding emb)
  have dg v : Dec fun r => fderiv ℝ φ (r • n) v := dec_of_compact
    (((s.continuous_fderiv (by simp)).comp emb.continuous).clm_apply continuous_const)
    ((k.fderiv_apply ℝ v).comp_isClosedEmbedding emb)
  have d (r : ℝ) : HasDerivAt (fun r : ℝ => φ (r • n)) (fderiv ℝ φ (r • n) n) r :=
    ((s.differentiable (by simp) _).hasFDerivAt.comp_hasDerivAt r ((hasDerivAt_id' r).smul_const n)).congr_deriv (by simp)
  have := h _ (fun r => φ (r • n) + r * fderiv ℝ φ (r • n) n) ⟨by fun_prop, df, df.add (Tame.id.mul_dec (dg n)),
    fun r _ => ((hasDerivAt_id' r).fun_mul (d r)).congr_deriv (by ring)⟩
  --> this : 0 ≤ form U (fun r => φ (r • n)) fun r => φ (r • n) + r * (fderiv ℝ φ (r • n)) n
  rw [form_radial df (dg n) (fun r _ => d r) hU] at this
  --> this : 0 ≤ ∫ (r : ℝ) in Ioi 0, r ^ 2 * (fderiv ℝ φ (r • n)) n ^ 2 + U r * φ (r • n) ^ 2
  have ds : Dec fun r => ∑ i, fderiv ℝ φ (r • n) (axis i) ^ 2 := by
    simp only [Fin.sum_univ_three]; /-> ⊢ Dec fun r => (fderiv ℝ φ (r • n)) (axis 0) ^ 2 + (fderiv ℝ φ (r • n)) (axis 1) ^ 2 + (fderiv ℝ φ (r • n)) (axis 2) ^ 2 -/ exact ((dg _).sq.add (dg _).sq).add (dg _).sq
  refine this.trans ((int_mono (((Tame.id.pow 2).mul_dec (dg n).sq).add (hU.mul_dec df.sq))
    (((Tame.id.pow 2).mul_dec ds).add (hU.mul_dec df.sq)) fun r _ => ?_).trans (int_congr fun r hr => ?_).le)
  --> r : ℝ;  x✝ : 0 < r
  --> ⊢ r ^ 2 * (fderiv ℝ φ (r • n)) n ^ 2 + U r * φ (r • n) ^ 2 ≤ r ^ 2 * … + U r * φ (r • n) ^ 2
  · gcongr _ * ?_ + _
    --> ⊢ (fderiv ℝ φ (r • n)) n ^ 2 ≤ ∑ i, (fderiv ℝ φ (r • n)) (axis i) ^ 2
    generalize fderiv ℝ φ (r • n) = L
    --> L : Space →L[ℝ] ℝ  ⊢ L n ^ 2 ≤ ∑ i, L (axis i) ^ 2
    have a : L n = ∑ i, n i * L (axis i) := by
      conv_lhs => rw [← (EuclideanSpace.basisFun (Fin 3) ℝ).sum_repr n]
      --> ⊢ L (∑ i, ((EuclideanSpace.basisFun (Fin 3) ℝ).repr n).ofLp i • (EuclideanSpace.basisFun (Fin 3) ℝ) i) = ∑ i, n.ofLp i * L (axis i)
      simp
    have b : ∑ i, n i ^ 2 = 1 := by simpa [hn] using (EuclideanSpace.norm_sq_eq n).symm
    simpa [← a, b] using Finset.sum_mul_sq_le_sq_mul_sq .univ (fun i => n i) fun i => L (axis i)
  --> r : ℝ;  hr : 0 < r
  --> ⊢ r ^ 2 * … + U r * φ (r • n) ^ 2 = r ^ 2 * (∑ i, (fderiv ℝ φ (r • n)) (axis i) ^ 2 + V ‖r • n‖ * φ (r • n) ^ 2)
  · rw [norm_smul, hn, mul_one, Real.norm_of_nonneg hr.le, e r hr]; /-> ⊢ … + r ^ 2 * V r * φ (r • n) ^ 2 = r ^ 2 * (… + V r * φ (r • n) ^ 2) -/ ring

def separate (σ : ℝ) (h : σ = 1 ∨ σ = -1) : (Space × Space) ≃L[ℝ] Pair := LinearEquiv.toContinuousLinearEquiv
  { toFun := fun p => ![(1 / 2 : ℝ) • (p.2 + p.1), (σ / 2) • (p.2 - p.1)]
    invFun := fun x => (x 0 - σ • x 1, x 0 + σ • x 1)
    map_add' := fun p q => by funext i; /-> i : Fin (Nat.succ 1)  ⊢ ![(1 / 2) • ((p + q).2 + (p + q).1), (σ / 2) • ((p + q).2 - (p + q).1)] i = (![(1 / 2) • (p.2 + p.1), (σ / 2) • (p.2 - p.1)] + ![(1 / 2) • (q.2 + q.1), (σ / 2) • (q.2 - q.1)]) i -/ fin_cases i <;> simp <;> module
    map_smul' := fun c p => by funext i; /-> i : Fin (Nat.succ 1)  ⊢ ![(1 / 2) • ((c • p).2 + (c • p).1), (σ / 2) • ((c • p).2 - (c • p).1)] i = ((RingHom.id ℝ) c • ![(1 / 2) • (p.2 + p.1), (σ / 2) • (p.2 - p.1)]) i -/ fin_cases i <;> simp <;> module
    left_inv := fun p => by rcases h with rfl | rfl <;> ext : 1 <;> simp <;> module
    right_inv := fun x => by rcases h with rfl | rfl <;> funext i <;> fin_cases i <;> simp <;> module }

section
variable {σ : ℝ} (hσ : σ = 1 ∨ σ = -1) {ψ : Pair → ℝ}

lemma separate_fst (p) : separate σ hσ p 0 - σ • separate σ hσ p 1 = p.1 :=
  congrArg Prod.fst ((separate σ hσ).symm_apply_apply p)

lemma separate_snd (p) : separate σ hσ p 0 + σ • separate σ hσ p 1 = p.2 :=
  congrArg Prod.snd ((separate σ hσ).symm_apply_apply p)

lemma separate_volume : ∃ c : NNReal, 0 < c ∧ (volume : Measure Pair) = c • (volume.prod volume).map (separate σ hσ) :=
  have := Measure.prod.instIsAddHaarMeasure (volume : Measure Space) (volume : Measure Space)
  have := (separate σ hσ).isAddHaarMeasure_map (volume.prod volume)
  ⟨_, Measure.addHaarScalarFactor_pos_of_isAddHaarMeasure _ _, Measure.isAddLeftInvariant_eq_smul _ _⟩

lemma separate_integral : ∃ c : ℝ, 0 < c ∧ ∀ F : Pair → ℝ, ∫ x, F x = c * ∫ p, F (separate σ hσ p) ∂volume.prod volume := by
  obtain ⟨c, c0, e⟩ := separate_volume hσ
  --> c : NNReal;  c0 : 0 < c;  e : volume = c • Measure.map (⇑(separate σ hσ)) (volume.prod volume)
  refine ⟨c, c0, fun F => ?_⟩
  --> F : Pair → ℝ
  --> ⊢ ∫ (x : Pair), F x = ↑c * ∫ (p : Space × Space), F ((separate σ hσ) p) ∂volume.prod volume
  rw [e, integral_smul_nnreal_measure]
  --> ⊢ c • ∫ (x : Pair), F x ∂Measure.map (⇑(separate σ hσ)) (volume.prod volume) = …
  exact congrArg (c.1 * ·) ((separate σ hσ).toHomeomorph.measurableEmbedding.integral_map F)

def kin (σ : ℝ) (ψ : Pair → ℝ) (x : Pair) : ℝ :=
  ∑ i, ((fderiv ℝ ψ x (Pi.single 0 (axis i)) + σ * fderiv ℝ ψ x (Pi.single 1 (axis i))) / 2) ^ 2

lemma kinetic_eq (ψ : Pair → ℝ) (x : Pair) : kinetic ψ x = kin 1 ψ x + kin (-1) ψ x := by
  simp only [kinetic, kin, Fin.sum_univ_two, Fin.sum_univ_three, axis]; ring

include hσ in
lemma lift_pair {U V : ℝ → ℝ} (hU : Tame U) (e : ∀ r, 0 < r → U r = r ^ 2 * V r)
    (h : ∀ f p, Adm f p → 0 ≤ form U f p) (s : ContDiff ℝ ∞ ψ) (k : HasCompactSupport ψ) :
    0 ≤ ∫ x, kin σ ψ x + V ‖x 0 + σ • x 1‖ * ψ x ^ 2 := by
  obtain ⟨c, c0, hc⟩ := separate_integral hσ
  --> c : ℝ;  c0 : 0 < c
  --> hc : ∀ (F : Pair → ℝ), ∫ (x : Pair), F x = c * ∫ (p : Space × Space), F ((separate σ hσ) p) ∂volume.prod volume
  rw [hc]
  --> ⊢ 0 ≤ c * ∫ (p : Space × Space), kin σ ψ ((separate σ hσ) p) + V ‖(separate σ hσ) p 0 + σ • (separate σ hσ) p 1‖ * ψ ((separate σ hσ) p) ^ 2 ∂volume.prod volume
  refine mul_nonneg c0.le ?_
  --> ⊢ 0 ≤ ∫ (p : Space × Space), kin σ ψ ((separate σ hσ) p) + V ‖(separate σ hσ) p 0 + σ • (separate σ hσ) p 1‖ * ψ ((separate σ hσ) p) ^ 2 ∂volume.prod volume
  by_contra! neg
  --> neg : ∫ (p : Space × Space), kin σ ψ ((separate σ hσ) p) + V ‖(separate σ hσ) p 0 + σ • (separate σ hσ) p 1‖ * ψ ((separate σ hσ) p) ^ 2 ∂volume.prod volume < 0
  --> ⊢ False
  refine neg.not_ge ?_
  --> ⊢ 0 ≤ ∫ (p : Space × Space), kin σ ψ ((separate σ hσ) p) + V ‖(separate σ hσ) p 0 + σ • (separate σ hσ) p 1‖ * ψ ((separate σ hσ) p) ^ 2 ∂volume.prod volume
  rw [integral_prod _ (.of_integral_ne_zero neg.ne)]
  --> ⊢ 0 ≤ ∫ (x : Space) (y : Space), kin σ ψ ((separate σ hσ) (x, y)) + V ‖(separate σ hσ) (x, y) 0 + σ • (separate σ hσ) (x, y) 1‖ * ψ ((separate σ hσ) (x, y)) ^ 2
  refine integral_nonneg fun a => ?_
  --> a : Space
  --> ⊢ 0 a ≤ ∫ (y : Space), kin σ ψ ((separate σ hσ) (a, y)) + V ‖(separate σ hσ) (a, y) 0 + σ • (separate σ hσ) (a, y) 1‖ * ψ ((separate σ hσ) (a, y)) ^ 2
  have k' : HasCompactSupport fun b => ψ (separate σ hσ (a, b)) :=
    .intro (k.isCompact.image (f := fun x : Pair => x 0 + σ • x 1) (by fun_prop)) fun b hb =>
      image_eq_zero_of_notMem_tsupport fun m => hb ⟨_, m, separate_snd hσ _⟩
  refine (lift_space hU e h (φ := fun b => ψ (separate σ hσ (a, b)))
    (s.comp ((separate σ hσ).contDiff.comp (by fun_prop))) k').trans (le_of_eq (integral_congr_ae (.of_forall fun b => ?_)))
  --> b : Space
  --> ⊢ (fun x => ∑ i, (fderiv ℝ (fun b => ψ ((separate σ hσ) (a, b))) x) (axis i) ^ 2 + V ‖x‖ * ψ ((separate σ hσ) (a, x)) ^ 2) b = (fun y => …) b
  have d : HasFDerivAt (fun b => ψ (separate σ hσ (a, b))) _ b := (s.differentiable (by simp) _).hasFDerivAt.comp b
    ((separate σ hσ).hasFDerivAt.comp b (hasFDerivAt_prodMk_right a b))
  --> d : HasFDerivAt (fun b => ψ ((separate σ hσ) (a, b))) (fderiv ℝ ψ ((separate σ hσ) (a, b)) ∘SL ↑(separate σ hσ) ∘SL ContinuousLinearMap.inr ℝ Space Space) b
  have v (v : Space) : separate σ hσ (0, v) = (1 / 2 : ℝ) • ((Pi.single 0 v : Pair) + σ • (Pi.single 1 v : Pair)) := by
    funext i; fin_cases i <;> simp [separate]; /-> ⊢ (σ / 2) • v = 2⁻¹ • σ • v -/ module
  simp only [separate_snd, kin, d.fderiv]
  --> ⊢ ∑ x, (fderiv ℝ ψ ((separate σ hσ) (a, b)) ∘SL ↑(separate σ hσ) ∘SL ContinuousLinearMap.inr ℝ Space Space) (axis x) ^ 2 + V ‖b‖ * ψ ((separate σ hσ) (a, b)) ^ 2 = ∑ i, (((fderiv ℝ ψ ((separate σ hσ) (a, b))) (Pi.single 0 (axis i)) + σ * (fderiv ℝ ψ ((separate σ hσ) (a, b))) (Pi.single 1 (axis i))) / 2) ^ 2 + V ‖b‖ * ψ ((separate σ hσ) (a, b)) ^ 2
  congr 1
  --> ⊢ ∑ x, (fderiv ℝ ψ ((separate σ hσ) (a, b)) ∘SL ↑(separate σ hσ) ∘SL ContinuousLinearMap.inr ℝ Space Space) (axis x) ^ 2 = ∑ i, (((fderiv ℝ ψ ((separate σ hσ) (a, b))) (Pi.single 0 (axis i)) + σ * (fderiv ℝ ψ ((separate σ hσ) (a, b))) (Pi.single 1 (axis i))) / 2) ^ 2
  refine Finset.sum_congr rfl fun i _ => ?_
  --> i : Fin 3;  x✝ : i ∈ Finset.univ  ⊢ … (axis i) ^ 2 = …
  simp [v]; /-> ⊢ (2⁻¹ * … + 2⁻¹ * (σ * …)) ^ 2 = (((fderiv ℝ ψ ((separate σ hσ) (a, b))) (Pi.single 0 (axis i)) + σ * (fderiv ℝ ψ ((separate σ hσ) (a, b))) (Pi.single 1 (axis i))) / 2) ^ 2 -/ ring

lemma integrable_weight (s : ContDiff ℝ ∞ ψ) (k : HasCompactSupport ψ) {V : Pair → ℝ} (c : Continuous V) :
    Integrable fun x => V x * ψ x ^ 2 :=
  (c.mul (s.continuous.pow 2)).integrable_of_hasCompactSupport (k.mono fun x hx z => hx (by simp [z]))

lemma integrable_kin (s : ContDiff ℝ ∞ ψ) (k : HasCompactSupport ψ) : Integrable (kin σ ψ) := by
  have := s.continuous_fderiv (by simp)
  --> this : Continuous (fderiv ℝ ψ)
  exact Continuous.integrable_of_hasCompactSupport (by unfold kin; /-> ⊢ Continuous fun x => ∑ i, (((fderiv ℝ ψ x) (Pi.single 0 (axis i)) + σ * (fderiv ℝ ψ x) (Pi.single 1 (axis i))) / 2) ^ 2 -/ fun_prop)
    ((k.fderiv ℝ).mono fun x hx z => hx (by simp [kin, z]))

lemma integrable_coulomb (s : ContDiff ℝ ∞ ψ) (k : HasCompactSupport ψ) :
    Integrable fun x : Pair => 1 / ‖x 0 - x 1‖ * ψ x ^ 2 := by
  obtain ⟨c, -, e⟩ := separate_volume (.inr rfl)
  --> c : NNReal;  e : volume = c • Measure.map (⇑(separate (-1) ⋯)) (volume.prod volume)
  rw [e]
  --> ⊢ Integrable (fun x => 1 / ‖x 0 - x 1‖ * ψ x ^ 2) (c • Measure.map (⇑(separate (-1) ⋯)) (volume.prod volume))
  refine Integrable.smul_measure_nnreal (((separate _ (.inr rfl)).toHomeomorph.measurableEmbedding.integrable_map_iff).2 ?_)
  --> ⊢ Integrable ((fun x => 1 / ‖x 0 - x 1‖ * ψ x ^ 2) ∘ ⇑(separate (-1) ⋯).toHomeomorph) (volume.prod volume)
  have l : LocallyIntegrable fun x : Space => 1 / ‖x‖ :=
    locallyIntegrable_of_norm_le_rpow (C := 1) (α := 1) (by simp) (by simp)
      (.of_forall fun x => by simp [Real.rpow_neg_one]) (Measurable.aestronglyMeasurable (by fun_prop))
  have l : LocallyIntegrable (fun p : Space × Space => 1 / ‖p.2‖) (volume.prod volume) := by
    refine locallyIntegrable_iff.2 fun K hK => IntegrableOn.mono_set ?_ subset_prod
    --> K : Set (Space × Space);  hK : IsCompact K
    --> ⊢ IntegrableOn (fun p => 1 / ‖p.2‖) ((Prod.fst '' K) ×ˢ (Prod.snd '' K)) (volume.prod volume)
    rw [IntegrableOn, ← Measure.prod_restrict]
    --> ⊢ Integrable (fun p => 1 / ‖p.2‖) ((volume.restrict (Prod.fst '' K)).prod (volume.restrict (Prod.snd '' K)))
    have := isFiniteMeasure_restrict.2 ((hK.image continuous_fst).measure_ne_top (μ := volume))
    --> this : IsFiniteMeasure (volume.restrict (Prod.fst '' K))
    exact Integrable.comp_snd (l.integrableOn_isCompact (hK.image continuous_snd)) _
  have k2 : HasCompactSupport fun x => ψ x ^ 2 := k.mono fun x hx z => hx (by simp [z])
  refine (l.integrable_smul_right_of_hasCompactSupport ((s.continuous.pow 2).comp (separate _ (.inr rfl)).continuous)
    (k2.comp_homeomorph (separate _ (.inr rfl)).toHomeomorph)).congr (.of_forall fun p => ?_)
  --> p : Space × Space  ⊢ (fun x => (1 / ‖x.2‖) • ((ψ ^ 2) ∘ ⇑(separate (-1) ⋯)) x) p = … p
  have := separate_snd (.inr rfl) p
  --> this : (separate (-1) ⋯) p 0 + -1 • (separate (-1) ⋯) p 1 = p.2
  rw [neg_one_smul, ← sub_eq_add_neg] at this
  --> this : (separate (-1) ⋯) p 0 - (separate (-1) ⋯) p 1 = p.2
  simp [this]

/-- Radial inequalities for the two separated motions hold in every state of the pair. -/
lemma pair_lower {E F a b c d : ℝ} (h : IsState 2 1 ψ)
    (h0 : ∀ f p, Adm f p → 0 ≤ form (fun r => pot frequency 0 E r + a * r ^ 2 + b * r ^ 4) f p)
    (h1 : ∀ f p, Adm f p → 0 ≤ form (fun r => pot frequency 1 F r + c * r ^ 2 + d * r ^ 4) f p) :
    0 ≤ energy ψ + (a + c - E - F) + ∫ x, (b * ‖x 0 + x 1‖ ^ 2 + d * ‖x 0 - x 1‖ ^ 2) * ψ x ^ 2 := by
  obtain ⟨s, k, -, n⟩ := h
  --> s : ContDiff ℝ ∞ ψ;  k : HasCompactSupport ψ;  n : ∫ (x : Fin 2 → Space), ψ x ^ 2 = 1
  have A := lift_pair (.inl rfl) (V := fun r => (frequency ^ 2 / 4 + b) * r ^ 2 + a - E) (by fun_prop)
    (fun r _ => by unfold pot; ring) h0 s k
  --> A : 0 ≤ ∫ (x : Pair), kin 1 ψ x + ((frequency ^ 2 / 4 + b) * ‖x 0 + 1 • x 1‖ ^ 2 + a - E) * ψ x ^ 2
  have B := lift_pair (.inr rfl) (V := fun r => (frequency ^ 2 / 4 + d) * r ^ 2 + c - F + 1 / r) (by fun_prop)
    (fun r _ => by unfold pot; field_simp; ring) h1 s k
  --> B : 0 ≤ ∫ (x : Pair), kin (-1) ψ x + ((frequency ^ 2 / 4 + d) * ‖x 0 + -1 • x 1‖ ^ 2 + c - F + 1 / ‖x 0 + -1 • x 1‖) * ψ x ^ 2
  simp only [one_smul, neg_one_smul, ← sub_eq_add_neg] at A B
  --> A : 0 ≤ ∫ (x : Pair), kin 1 ψ x + ((frequency ^ 2 / 4 + b) * ‖x 0 + x 1‖ ^ 2 + a - E) * ψ x ^ 2
  --> B : 0 ≤ ∫ (x : Pair), kin (-1) ψ x + ((frequency ^ 2 / 4 + d) * ‖x 0 - x 1‖ ^ 2 + c - F + 1 / ‖x 0 - x 1‖) * ψ x ^ 2
  have I {V : Pair → ℝ} (c : Continuous V) := integrable_weight s k c
  --> I : ∀ {V : Pair → ℝ}, Continuous V → Integrable (fun x => V x * ψ x ^ 2) volume
  have J {V : Pair → ℝ} (c : Continuous V) : Integrable fun x => (V x + 1 / ‖x 0 - x 1‖) * ψ x ^ 2 := by
    simp only [add_mul]; /-> ⊢ Integrable (fun x => V x * ψ x ^ 2 + 1 / ‖x 0 - x 1‖ * ψ x ^ 2) volume -/ exact (I c).add (integrable_coulomb s k)
  have K σ := integrable_kin (σ := σ) s k
  --> K : ∀ (σ : ℝ), Integrable (kin σ ψ) volume
  refine (add_nonneg A B).trans (le_of_eq ?_)
  --> ⊢ (∫ (x : Pair), kin 1 ψ x + ((frequency ^ 2 / 4 + b) * ‖x 0 + x 1‖ ^ 2 + a - E) * ψ x ^ 2) + ∫ (x : Pair), kin (-1) ψ x + ((frequency ^ 2 / 4 + d) * ‖x 0 - x 1‖ ^ 2 + c - F + 1 / ‖x 0 - x 1‖) * ψ x ^ 2 = …
  rw [← mul_one (a + c - E - F)]
  --> ⊢ … = energy ψ + (a + c - E - F) * 1 + …
  conv_rhs => lhs; rhs; rw [← n, ← integral_const_mul]
  --> ⊢ … = (energy ψ + ∫ (a_1 : Fin 2 → Space), (a + c - E - F) * ψ a_1 ^ 2) + …
  simp only [energy, kinetic_eq]
  --> ⊢ … = ((∫ (x : Fin 2 → Space), kin 1 ψ x + kin (-1) ψ x + (frequency ^ 2 * (‖x 0‖ ^ 2 + ‖x 1‖ ^ 2) / 2 + 1 / ‖x 0 - x 1‖) * ψ x ^ 2) + …) + …
  rw [← integral_add ((K _).fun_add (I (by fun_prop))) ((K _).fun_add (J (by fun_prop))),
    ← integral_add (((K _).fun_add (K _)).fun_add (J (by fun_prop))) (I continuous_const),
    ← integral_add ((((K _).fun_add (K _)).fun_add (J (by fun_prop))).fun_add (I continuous_const)) (I (by fun_prop))]
  congr 1; funext x
  --> x : Pair  ⊢ … + (kin (-1) ψ x + …) = … + (a + c - E - F) * ψ x ^ 2 + …
  rw [norm_add_sq_real, norm_sub_sq_real]; /-> ⊢ kin 1 ψ x + ((frequency ^ 2 / 4 + b) * (‖x 0‖ ^ 2 + 2 * inner ℝ (x 0) (x 1) + ‖x 1‖ ^ 2) + a - E) * ψ x ^ 2 + (kin (-1) ψ x + ((frequency ^ 2 / 4 + d) * (‖x 0‖ ^ 2 - 2 * inner ℝ (x 0) (x 1) + ‖x 1‖ ^ 2) + c - F + 1 / ‖x 0 - x 1‖) * ψ x ^ 2) = … + (b * (‖x 0‖ ^ 2 + 2 * inner ℝ (x 0) (x 1) + ‖x 1‖ ^ 2) + d * (‖x 0‖ ^ 2 - 2 * inner ℝ (x 0) (x 1) + ‖x 1‖ ^ 2)) * ψ x ^ 2 -/ ring

lemma radial_state {U V η : ℝ → ℝ} (e : ∀ r, 0 < r → U r = r ^ 2 * V r) (t : Test η)
    (neg : ∫ r in Ioi 0, r ^ 2 * deriv η r ^ 2 + U r * η r ^ 2 < 0) :
    ∃ φ : Space → ℝ, ContDiff ℝ ∞ φ ∧ HasCompactSupport φ ∧ ∫ x, ∑ i, fderiv ℝ φ x (axis i) ^ 2 + V ‖x‖ * φ x ^ 2 < 0 := by
  obtain ⟨a, b, ha, z⟩ := t.2
  --> a b : ℝ;  ha : 0 < a;  z : ∀ x ∉ Icc a b, η x = 0
  refine ⟨fun x => η ‖x‖, contDiff_iff_contDiffAt.2 fun x => ?_,
    .intro (isCompact_closedBall 0 b) fun x hx => z _ fun h => hx (by simpa using h.2), ?_⟩
  --> x : Space  ⊢ ContDiffAt ℝ ∞ (fun x => η ‖x‖) x
  · rcases eq_or_ne x 0 with rfl | hx
    --> ⊢ ContDiffAt ℝ ∞ (fun x => η ‖x‖) 0
    · exact contDiffAt_const.congr_of_eventuallyEq (eventually_of_mem (Metric.ball_mem_nhds 0 ha)
        fun x hx => z _ fun h => h.1.not_gt (by simpa using hx))
    --> hx : x ≠ 0
    · exact t.1.contDiffAt.comp x (contDiffAt_norm ℝ hx)
  --> ⊢ ∫ (x : Space), ∑ i, (fderiv ℝ (fun x => η ‖x‖) x) (axis i) ^ 2 + V ‖x‖ * (fun x => η ‖x‖) x ^ 2 < 0
  rw [integral_congr_ae (g := fun x => (fun r => deriv η r ^ 2 + V r * η r ^ 2) ‖x‖), integral_fun_norm_addHaar _
    fun r => deriv η r ^ 2 + V r * η r ^ 2]
  --> ⊢ Module.finrank ℝ Space • volume.real (Metric.ball 0 1) • ∫ (y : ℝ) in Ioi 0, y ^ (Module.finrank ℝ Space - 1) • (deriv η y ^ 2 + V y * η y ^ 2) < 0
  · rw [finrank_euclideanSpace_fin, nsmul_eq_mul]
    --> ⊢ ↑3 * volume.real (Metric.ball 0 1) • ∫ (y : ℝ) in Ioi 0, y ^ (3 - 1) • (deriv η y ^ 2 + V y * η y ^ 2) < 0
    refine mul_neg_of_pos_of_neg (by simp) (mul_neg_of_pos_of_neg
      (ENNReal.toReal_pos (Metric.measure_ball_pos _ _ one_pos).ne' measure_ball_lt_top.ne) ((int_congr fun r hr => ?_).trans_lt neg))
    --> r : ℝ;  hr : 0 < r
    --> ⊢ r ^ (3 - 1) • (deriv η r ^ 2 + V r * η r ^ 2) = r ^ 2 * deriv η r ^ 2 + U r * η r ^ 2
    rw [e r hr, smul_eq_mul]; /-> ⊢ r ^ (3 - 1) * (deriv η r ^ 2 + V r * η r ^ 2) = r ^ 2 * deriv η r ^ 2 + r ^ 2 * V r * η r ^ 2 -/ ring
  --> ⊢ (fun x => …) =ᵐ[volume] fun x => (fun r => deriv η r ^ 2 + V r * η r ^ 2) ‖x‖
  filter_upwards [(volume : Measure Space).ae_ne 0] with x hx
  --> x : Space;  hx : x ≠ 0
  --> ⊢ ∑ i, (fderiv ℝ (fun x => η ‖x‖) x) (axis i) ^ 2 + V ‖x‖ * η ‖x‖ ^ 2 = deriv η ‖x‖ ^ 2 + V ‖x‖ * η ‖x‖ ^ 2
  have n : ‖x‖ ≠ 0 := by simpa using hx
  have d := (hasStrictFDerivAt_norm_sq x).hasFDerivAt.sqrt (by simpa using hx)
  --> d : HasFDerivAt (fun y => √(‖y‖ ^ 2)) ((1 / (2 * √(‖x‖ ^ 2))) • 2 • (innerSL ℝ) x) x
  simp only [Real.sqrt_sq (norm_nonneg _)] at d
  --> d : HasFDerivAt (fun y => ‖y‖) ((1 / (2 * ‖x‖)) • 2 • (innerSL ℝ) x) x
  have d : HasFDerivAt (fun x : Space => η ‖x‖) _ x := (t.hasDerivAt _).comp_hasFDerivAt x d
  --> d : HasFDerivAt (fun x => η ‖x‖) (deriv η ‖x‖ • (1 / (2 * ‖x‖)) • 2 • (innerSL ℝ) x) x
  have q := EuclideanSpace.norm_sq_eq x
  --> q : ‖x‖ ^ 2 = ∑ i, ‖x.ofLp i‖ ^ 2
  simp only [Fin.sum_univ_three, Real.norm_eq_abs, sq_abs] at q
  --> q : ‖x‖ ^ 2 = x.ofLp 0 ^ 2 + x.ofLp 1 ^ 2 + x.ofLp 2 ^ 2
  simp [d.fderiv, Fin.sum_univ_three, EuclideanSpace.inner_single_right]
  --> ⊢ (deriv η ‖x‖ * (‖x‖⁻¹ * 2⁻¹ * (2 * x.ofLp 0))) ^ 2 + (deriv η ‖x‖ * (‖x‖⁻¹ * 2⁻¹ * (2 * x.ofLp 1))) ^ 2 + (deriv η ‖x‖ * (‖x‖⁻¹ * 2⁻¹ * (2 * x.ofLp 2))) ^ 2 = deriv η ‖x‖ ^ 2
  field_simp
  --> ⊢ deriv η ‖x‖ ^ 2 * (x.ofLp 0 ^ 2 + x.ofLp 1 ^ 2 + x.ofLp 2 ^ 2) = deriv η ‖x‖ ^ 2 * ‖x‖ ^ 2
  rw [q]

/-- The pair's lowest energy is the sum of the two separated motions' lowest energies. -/
lemma pair_upper {E F : ℝ}
    (h0 : ∃ η, Test η ∧ ∫ r in Ioi 0, r ^ 2 * deriv η r ^ 2 + pot frequency 0 E r * η r ^ 2 < 0)
    (h1 : ∃ η, Test η ∧ ∫ r in Ioi 0, r ^ 2 * deriv η r ^ 2 + pot frequency 1 F r * η r ^ 2 < 0) :
    ∃ ψ, IsState 2 1 ψ ∧ energy ψ < E + F := by
  obtain ⟨η, t, h0⟩ := h0
  --> η : ℝ → ℝ;  t : Test η
  --> h0 : ∫ (r : ℝ) in Ioi 0, r ^ 2 * deriv η r ^ 2 + pot frequency 0 E r * η r ^ 2 < 0
  obtain ⟨f, sf, kf, nf⟩ := radial_state (V := fun r => frequency ^ 2 / 4 * r ^ 2 - E) (fun r _ => by unfold pot; ring) t h0
  --> f : Space → ℝ;  sf : ContDiff ℝ ∞ f;  kf : HasCompactSupport f
  --> nf : ∫ (x : Space), ∑ i, (fderiv ℝ f x) (axis i) ^ 2 + (frequency ^ 2 / 4 * ‖x‖ ^ 2 - E) * f x ^ 2 < 0
  obtain ⟨η, t, h1⟩ := h1
  --> t✝ : Test η✝;  h0 : ∫ (r : ℝ) in Ioi 0, r ^ 2 * deriv η✝ r ^ 2 + pot frequency 0 E r * η✝ r ^ 2 < 0
  --> h1 : ∫ (r : ℝ) in Ioi 0, r ^ 2 * deriv η r ^ 2 + pot frequency 1 F r * η r ^ 2 < 0
  obtain ⟨g, sg, kg, ng⟩ := radial_state (V := fun r => frequency ^ 2 / 4 * r ^ 2 - F + 1 / r)
    (fun r _ => by unfold pot; field_simp; ring) t h1
  --> g : Space → ℝ;  sg : ContDiff ℝ ∞ g;  kg : HasCompactSupport g
  --> ng : ∫ (x : Space), ∑ i, (fderiv ℝ g x) (axis i) ^ 2 + (frequency ^ 2 / 4 * ‖x‖ ^ 2 - F + 1 / ‖x‖) * g x ^ 2 < 0
  have e1 p := separate_fst (.inr rfl) p
  --> e1 : ∀ (p : Space × Space), (separate (-1) ⋯) p 0 - -1 • (separate (-1) ⋯) p 1 = p.1
  have e2 p := separate_snd (.inr rfl) p
  --> e2 : ∀ (p : Space × Space), (separate (-1) ⋯) p 0 + -1 • (separate (-1) ⋯) p 1 = p.2
  simp only [neg_one_smul, ← sub_eq_add_neg, sub_neg_eq_add] at e1 e2
  --> e1 : ∀ (p : Space × Space), (separate (-1) ⋯) p 0 + (separate (-1) ⋯) p 1 = p.1
  --> e2 : ∀ (p : Space × Space), (separate (-1) ⋯) p 0 - (separate (-1) ⋯) p 1 = p.2
  obtain ⟨ψ, hψ⟩ : ∃ ψ : Pair → ℝ, ψ = fun x => f (x 0 + x 1) * g (x 0 - x 1) := ⟨_, rfl⟩
  have s : ContDiff ℝ ∞ ψ := by rw [hψ]; /-> ⊢ ContDiff ℝ ∞ fun x => f (x 0 + x 1) * g (x 0 - x 1) -/ fun_prop
  have k : HasCompactSupport ψ := .intro ((kf.isCompact.prod kg.isCompact).image (separate _ (.inr rfl)).continuous) fun x hx => by
    --> x : Pair;  hx : x ∉ ⇑(separate (-1) ⋯) '' tsupport f ×ˢ tsupport g  ⊢ ψ x = 0
    obtain ⟨p, rfl⟩ := (separate _ (.inr rfl)).surjective x
    --> p : Space × Space;  hx : (separate (-1) ⋯) p ∉ ⇑(separate (-1) ⋯) '' tsupport f ×ˢ tsupport g
    --> ⊢ ψ ((separate (-1) ⋯) p) = 0
    by_contra n
    --> n : ¬ψ ((separate (-1) ⋯) p) = 0  ⊢ False
    simp only [hψ, e1, e2, mul_eq_zero, not_or] at n
    --> n : ¬f p.1 = 0 ∧ ¬g p.2 = 0
    exact hx ⟨p, ⟨subset_tsupport _ n.1, subset_tsupport _ n.2⟩, rfl⟩
  have pos {φ : Space → ℝ} {V : Space → ℝ} (s : ContDiff ℝ ∞ φ) (k : HasCompactSupport φ)
      (n : ∫ x, ∑ i, fderiv ℝ φ x (axis i) ^ 2 + V x * φ x ^ 2 < 0) : 0 < ∫ x, φ x ^ 2 := by
    obtain ⟨x, hx⟩ : ∃ x, φ x ≠ 0 := by
      by_contra! z
      --> z : ∀ (x : Space), φ x = 0  ⊢ False
      simp [show φ = fun _ => 0 from funext z] at n
    exact (s.continuous.pow 2).integral_pos_of_hasCompactSupport_nonneg_nonzero (x := x)
      (k.mono fun x hx z => hx (by simp [z])) (fun _ => sq_nonneg _) (pow_ne_zero 2 hx)
  have pf := pos sf kf nf
  --> pf : 0 < ∫ (x : Space), f x ^ 2
  have pg := pos sg kg ng
  --> pg : 0 < ∫ (x : Space), g x ^ 2
  obtain ⟨c, c0, hc⟩ := separate_integral (.inr rfl)
  --> c : ℝ;  c0 : 0 < c
  --> hc : ∀ (F : Pair → ℝ), ∫ (x : Pair), F x = c * ∫ (p : Space × Space), F ((separate (-1) ⋯) p) ∂volume.prod volume
  have N : 0 < ∫ x, ψ x ^ 2 := by
    simp only [hc, hψ, e1, e2, mul_pow]
    --> ⊢ 0 < c * ∫ (p : Space × Space), f p.1 ^ 2 * g p.2 ^ 2 ∂volume.prod volume
    rw [integral_prod_mul (fun x => f x ^ 2) fun x => g x ^ 2]
    --> ⊢ 0 < c * ((∫ (x : Space), f x ^ 2 ∂volume) * ∫ (y : Space), g y ^ 2 ∂volume)
    positivity
  have neg := add_neg (mul_neg_of_neg_of_pos nf pg) (mul_neg_of_pos_of_neg pf ng)
  --> neg : ((∫ (x : Space), ∑ i, (fderiv ℝ f x) (axis i) ^ 2 + (frequency ^ 2 / 4 * ‖x‖ ^ 2 - E) * f x ^ 2) * ∫ (x : Space), g x ^ 2) + (∫ (x : Space), f x ^ 2) * ∫ (x : Space), ∑ i, (fderiv ℝ g x) (axis i) ^ 2 + (frequency ^ 2 / 4 * ‖x‖ ^ 2 - F + 1 / ‖x‖) * g x ^ 2 < 0
  rw [← integral_prod_mul, ← integral_prod_mul, ← integral_add
    (Integrable.mul_prod (.of_integral_ne_zero nf.ne) (.of_integral_ne_zero pg.ne'))
    (Integrable.mul_prod (.of_integral_ne_zero pf.ne') (.of_integral_ne_zero ng.ne))] at neg
  --> neg : ∫ (a : Space × Space), (∑ i, (fderiv ℝ f a.1) (axis i) ^ 2 + (frequency ^ 2 / 4 * ‖a.1‖ ^ 2 - E) * f a.1 ^ 2) * g a.2 ^ 2 + f a.1 ^ 2 * (∑ i, (fderiv ℝ g a.2) (axis i) ^ 2 + (frequency ^ 2 / 4 * ‖a.2‖ ^ 2 - F + 1 / ‖a.2‖) * g a.2 ^ 2) ∂volume.prod volume < 0
  have neg : ∫ x, (kinetic ψ x + (frequency ^ 2 * (‖x 0‖ ^ 2 + ‖x 1‖ ^ 2) / 2 + 1 / ‖x 0 - x 1‖) * ψ x ^ 2) -
      (E + F) * ψ x ^ 2 < 0 := by
    rw [hc]
    --> ⊢ c * ∫ (p : Space × Space), kinetic ψ ((separate (-1) ⋯) p) + (frequency ^ 2 * (‖(separate (-1) ⋯) p 0‖ ^ 2 + ‖(separate (-1) ⋯) p 1‖ ^ 2) / 2 + 1 / ‖(separate (-1) ⋯) p 0 - (separate (-1) ⋯) p 1‖) * ψ ((separate (-1) ⋯) p) ^ 2 - (E + F) * ψ ((separate (-1) ⋯) p) ^ 2 ∂volume.prod volume < 0
    refine mul_neg_of_pos_of_neg c0 ((integral_congr_ae (.of_forall fun p => ?_)).trans_lt neg)
    --> p : Space × Space
    --> ⊢ … = (∑ i, (fderiv ℝ f p.1) (axis i) ^ 2 + (frequency ^ 2 / 4 * ‖p.1‖ ^ 2 - E) * f p.1 ^ 2) * g p.2 ^ 2 + f p.1 ^ 2 * (∑ i, (fderiv ℝ g p.2) (axis i) ^ 2 + (frequency ^ 2 / 4 * ‖p.2‖ ^ 2 - F + 1 / ‖p.2‖) * g p.2 ^ 2)
    beta_reduce
    rw [← e1 p, ← e2 p]
    generalize separate (-1) _ p = x
    --> x : Pair
    --> ⊢ kinetic ψ x + (frequency ^ 2 * (‖x 0‖ ^ 2 + ‖x 1‖ ^ 2) / 2 + 1 / ‖x 0 - x 1‖) * ψ x ^ 2 - (E + F) * ψ x ^ 2 = (∑ i, (fderiv ℝ f (x 0 + x 1)) (axis i) ^ 2 + (frequency ^ 2 / 4 * ‖x 0 + x 1‖ ^ 2 - E) * f (x 0 + x 1) ^ 2) * g (x 0 - x 1) ^ 2 + f (x 0 + x 1) ^ 2 * (∑ i, (fderiv ℝ g (x 0 - x 1)) (axis i) ^ 2 + (frequency ^ 2 / 4 * ‖x 0 - x 1‖ ^ 2 - F + 1 / ‖x 0 - x 1‖) * g (x 0 - x 1) ^ 2)
    have P i := hasFDerivAt_apply (𝕜 := ℝ) i x
    --> P : ∀ (i : Fin 2), HasFDerivAt (fun f => f i) (ContinuousLinearMap.proj i) x
    have d : HasFDerivAt (fun x : Pair => f (x 0 + x 1) * g (x 0 - x 1)) _ x :=
      ((sf.differentiable (by simp) _).hasFDerivAt.comp x ((P 0).fun_add (P 1))).fun_mul
        ((sg.differentiable (by simp) _).hasFDerivAt.comp x ((P 0).fun_sub (P 1)))
    --> d : HasFDerivAt (fun x => f (x 0 + x 1) * g (x 0 - x 1)) ((f ∘ fun i => i 0 + i 1) x • fderiv ℝ g (x 0 - x 1) ∘SL (ContinuousLinearMap.proj 0 - ContinuousLinearMap.proj 1) + g (x 0 - x 1) • fderiv ℝ f (x 0 + x 1) ∘SL (ContinuousLinearMap.proj 0 + ContinuousLinearMap.proj 1)) x
    simp [hψ, kinetic, d.fderiv, Fin.sum_univ_three, norm_add_sq_real, norm_sub_sq_real]
    ring
  have e := integral_add (.of_integral_ne_zero neg.ne) ((Integrable.of_integral_ne_zero N.ne').const_mul (E + F))
  --> e : ∫ (a : Fin 2 → Space), kinetic ψ a + (frequency ^ 2 * (‖a 0‖ ^ 2 + ‖a 1‖ ^ 2) / 2 + 1 / ‖a 0 - a 1‖) * ψ a ^ 2 - (E + F) * ψ a ^ 2 + (E + F) * ψ a ^ 2 = (∫ (a : Fin 2 → Space), kinetic ψ a + (frequency ^ 2 * (‖a 0‖ ^ 2 + ‖a 1‖ ^ 2) / 2 + 1 / ‖a 0 - a 1‖) * ψ a ^ 2 - (E + F) * ψ a ^ 2) + ∫ (a : Fin 2 → Space), (E + F) * ψ a ^ 2
  simp only [sub_add_cancel, integral_const_mul] at e
  --> e : ∫ (a : Fin 2 → Space), … = … + (E + F) * ∫ (a : Fin 2 → Space), ψ a ^ 2
  have q := Real.sq_sqrt (inv_nonneg.2 N.le)
  --> q : √(∫ (x : Pair), ψ x ^ 2)⁻¹ ^ 2 = (∫ (x : Pair), ψ x ^ 2)⁻¹
  generalize √(∫ x, ψ x ^ 2)⁻¹ = a at q
  --> a : ℝ;  q : a ^ 2 = (∫ (x : Pair), ψ x ^ 2)⁻¹
  refine ⟨fun x => a * ψ x, ⟨contDiff_const.mul s, k.mul_left, fun i j => ?_, ?_⟩, ?_⟩
  --> i j : Fin 2
  --> ⊢ i ≠ j → (↑i < 1 ↔ ↑j < 1) → ∀ (x : Fin 2 → Space), (fun x => a * ψ x) (x ∘ ⇑(Equiv.swap i j)) = -(fun x => a * ψ x) x
  · fin_cases i <;> fin_cases j <;> simp
  --> ⊢ ∫ (x : Fin 2 → Space), (fun x => a * ψ x) x ^ 2 = 1
  · simp only [mul_pow, integral_const_mul, q, inv_mul_cancel₀ N.ne']
  --> ⊢ (energy fun x => a * ψ x) < E + F
  have : energy (fun x => a * ψ x) = a ^ 2 * energy ψ := by
    simp only [energy, kinetic, ← integral_const_mul, fderiv_const_mul (s.differentiable (by simp) _)]
    --> ⊢ ∫ (x : Fin 2 → Space), ∑ x_1, ∑ x_2, (a • fderiv ℝ ψ x) (Pi.single x_1 (EuclideanSpace.single x_2 1)) ^ 2 / 2 + (frequency ^ 2 * (‖x 0‖ ^ 2 + ‖x 1‖ ^ 2) / 2 + 1 / ‖x 0 - x 1‖) * (a * ψ x) ^ 2 = ∫ (a_1 : Fin 2 → Space), a ^ 2 * (∑ i, ∑ k, (fderiv ℝ ψ a_1) (Pi.single i (EuclideanSpace.single k 1)) ^ 2 / 2 + (frequency ^ 2 * (‖a_1 0‖ ^ 2 + ‖a_1 1‖ ^ 2) / 2 + 1 / ‖a_1 0 - a_1 1‖) * ψ a_1 ^ 2)
    congr 1; funext x
    --> x : Fin 2 → Space
    --> ⊢ … = a ^ 2 * (∑ i, ∑ k, (fderiv ℝ ψ x) … ^ 2 / 2 + (frequency ^ 2 * (‖x 0‖ ^ 2 + ‖x 1‖ ^ 2) / 2 + 1 / ‖x 0 - x 1‖) * ψ x ^ 2)
    simp [Fin.sum_univ_three]; ring
  rw [this, q, inv_mul_lt_iff₀ N, energy]
  --> ⊢ ∫ (x : Fin 2 → Space), kinetic ψ x + (frequency ^ 2 * (‖x 0‖ ^ 2 + ‖x 1‖ ^ 2) / 2 + 1 / ‖x 0 - x 1‖) * ψ x ^ 2 < (∫ (x : Pair), ψ x ^ 2) * (E + F)
  linarith

lemma stability' {w l E a b : ℝ} (w0 : 0 < w) (l0 : 0 ≤ l) (low : Lowest w l E)
    (h : ∀ f g, Ground w l E f g → mean f (· ^ 2) = 1 → 0 < a + b * mean f (· ^ 4)) :
    ∀ᶠ K in atTop, ∀ f p, Adm f p → 0 ≤ form (fun r => pot w l E r + a / K * r ^ 2 + b / K * r ^ 4) f p := by
  obtain ⟨L, L0, h⟩ := stability w0 l0 low h
  --> L : ℝ;  L0 : 0 ≤ L
  --> h : ∀ (f p : ℝ → ℝ), Adm f p → 0 ≤ ((a * mean f fun x => x ^ 2) + b * mean f fun x => x ^ 4) + L * form (pot w l E) f p
  filter_upwards [eventually_gt_atTop L] with K hK f p adm
  --> K : ℝ;  hK : L < K;  f p : ℝ → ℝ;  adm : Adm f p
  have K0 := L0.trans_lt hK
  --> K0 : 0 < K
  have := (h f p adm).trans (add_le_add le_rfl (mul_le_mul_of_nonneg_right hK.le (low f p adm)))
  --> this : 0 ≤ ((a * mean f fun x => x ^ 2) + b * mean f fun x => x ^ 4) + K * form (pot w l E) f p
  refine (mul_nonneg (inv_pos.2 K0).le this).trans (le_of_eq ?_)
  --> ⊢ K⁻¹ * (((a * mean f fun x => x ^ 2) + b * mean f fun x => x ^ 4) + K * form (pot w l E) f p) = …
  obtain ⟨-, _, _, -⟩ := adm
  --> df✝ : Dec f;  dp✝ : Dec p
  unfold mean form
  --> ⊢ K⁻¹ * (((a * ∫ (r : ℝ) in Ioi 0, (fun x => x ^ 2) r * f r ^ 2) + b * ∫ (r : ℝ) in Ioi 0, (fun x => x ^ 4) r * f r ^ 2) + K * ∫ (r : ℝ) in Ioi 0, p r ^ 2 + pot w l E r * f r ^ 2) = ∫ (r : ℝ) in Ioi 0, p r ^ 2 + … r * f r ^ 2
  collect
  --> ⊢ ∫ (a_1 : ℝ) in Ioi 0, K⁻¹ * (a * (a_1 ^ 2 * f a_1 ^ 2) + b * (a_1 ^ 4 * f a_1 ^ 2) + K * (p a_1 ^ 2 + pot w l E a_1 * f a_1 ^ 2)) = ∫ (r : ℝ) in Ioi 0, p r ^ 2 + (pot w l E r + a / K * r ^ 2 + b / K * r ^ 4) * f r ^ 2
  exact int_congr fun r _ => by field_simp; /-> r : ℝ;  x✝ : 0 < r  ⊢ r ^ 2 * f r ^ 2 * (a + r ^ 2 * b) + K * (p r ^ 2 + f r ^ 2 * pot w l E r) = K * p r ^ 2 + f r ^ 2 * (K * pot w l E r + a * r ^ 2 + r ^ 4 * b) -/ ring

/-- A strict linear inequality between the two ground states' mean squares holds near the pair's lowest energy. -/
theorem near_lowest {b d m η : ℝ} (w0 : 0 < frequency) (η0 : 0 < η)
    (h0 : ∀ E f g, Ground frequency 0 E f g → mean f (· ^ 2) = 1 → mean f (· ^ 4) = m)
    (h1 : ∀ E f g, Ground frequency 1 E f g → mean f (· ^ 2) = 1 → η ≤ b * m + d * mean f (· ^ 4)) :
    ∃ L, (∀ ψ, IsState 2 1 ψ → L ≤ energy ψ) ∧ (∀ ε, 0 < ε → ∃ ψ, IsState 2 1 ψ ∧ energy ψ < L + ε) ∧
      ∃ ε, 0 < ε ∧ ∀ ψ, IsState 2 1 ψ → energy ψ < L + ε →
        0 < ∫ x, (b * ‖x 0 + x 1‖ ^ 2 + d * ‖x 0 - x 1‖ ^ 2) * ψ x ^ 2 := by
  obtain ⟨E, lE, uE⟩ := exists_lowest frequency le_rfl
  --> E : ℝ;  lE : Lowest frequency 0 E
  --> uE : ∀ (E' : ℝ), E < E' → ∃ η, Test η ∧ ∫ (r : ℝ) in Ioi 0, r ^ 2 * deriv η r ^ 2 + pot frequency 0 E' r * η r ^ 2 < 0
  obtain ⟨F, lF, uF⟩ := exists_lowest frequency zero_le_one
  --> F : ℝ;  lF : Lowest frequency 1 F
  --> uF : ∀ (E' : ℝ), F < E' → ∃ η, Test η ∧ ∫ (r : ℝ) in Ioi 0, r ^ 2 * deriv η r ^ 2 + pot frequency 1 E' r * η r ^ 2 < 0
  refine ⟨E + F, fun ψ h => ?_, fun ε ε0 => ?_, ?_⟩
  --> ψ : (Fin 2 → Space) → ℝ;  h : IsState 2 1 ψ  ⊢ E + F ≤ energy ψ
  · have := pair_lower (E := E) (F := F) (a := 0) (b := 0) (c := 0) (d := 0) h
      (fun f p h => by simpa using lE f p h) fun f p h => by simpa using lF f p h
    --> this : 0 ≤ energy ψ + (0 + 0 - E - F) + ∫ (x : Pair), (0 * ‖x 0 + x 1‖ ^ 2 + 0 * ‖x 0 - x 1‖ ^ 2) * ψ x ^ 2
    simp at this; /-> this : 0 ≤ energy ψ + (-E - F) -/ linarith
  --> ε : ℝ;  ε0 : 0 < ε  ⊢ ∃ ψ, IsState 2 1 ψ ∧ energy ψ < E + F + ε
  · exact (pair_upper (uE (E + ε / 2) (by linarith)) (uF (F + ε / 2) (by linarith))).imp fun ψ h => ⟨h.1, by linarith⟩
  --> ⊢ ∃ ε, 0 < ε ∧ ∀ (ψ : (Fin 2 → Space) → ℝ), IsState 2 1 ψ → energy ψ < E + F + ε → …
  obtain ⟨K, K0, A, B⟩ := ((eventually_gt_atTop 0).and
    ((stability' (a := η / 4 - b * m) (b := b) w0 le_rfl lE fun f g G n => by rw [h0 E f g G n]; linarith).and
    (stability' (a := b * m - η / 2) (b := d) w0 zero_le_one lF fun f g G n => by linarith [h1 F f g G n]))).exists
  --> K : ℝ;  K0 : 0 < K
  --> A : ∀ (f p : ℝ → ℝ), Adm f p → 0 ≤ form (fun r => pot frequency 0 E r + (η / 4 - b * m) / K * r ^ 2 + b / K * r ^ 4) f p
  --> B : ∀ (f p : ℝ → ℝ), Adm f p → 0 ≤ form (fun r => pot frequency 1 F r + (b * m - η / 2) / K * r ^ 2 + d / K * r ^ 4) f p
  refine ⟨η / 4 / K, by positivity, fun ψ h e => pos_of_mul_pos_right (a := K⁻¹) ?_ (by positivity)⟩
  --> ψ : (Fin 2 → Space) → ℝ;  h : IsState 2 1 ψ;  e : energy ψ < E + F + η / 4 / K
  --> ⊢ 0 < K⁻¹ * ∫ (x : Fin 2 → Space), (b * ‖x 0 + x 1‖ ^ 2 + d * ‖x 0 - x 1‖ ^ 2) * ψ x ^ 2
  have := pair_lower h A B
  --> this : 0 ≤ energy ψ + ((η / 4 - b * m) / K + (b * m - η / 2) / K - E - F) + ∫ (x : Pair), (b / K * ‖x 0 + x 1‖ ^ 2 + d / K * ‖x 0 - x 1‖ ^ 2) * ψ x ^ 2
  rw [← integral_const_mul, integral_congr_ae (g := fun x => (b / K * ‖x 0 + x 1‖ ^ 2 + d / K * ‖x 0 - x 1‖ ^ 2) * ψ x ^ 2)
    (.of_forall fun x => by ring)]
  --> ⊢ 0 < ∫ (a : Fin 2 → Space), (b / K * ‖a 0 + a 1‖ ^ 2 + d / K * ‖a 0 - a 1‖ ^ 2) * ψ a ^ 2
  linear_combination this + e

lemma correlation_sign {s c : ℝ} (h : IsState 2 1 ψ)
    (p : 0 < ∫ x, (-s * (1 + c) * ‖x 0 + x 1‖ ^ 2 + s * (1 - c) * ‖x 0 - x 1‖ ^ 2) * ψ x ^ 2) :
    0 < s * (-correlation ψ - c) := by
  have I {V : Pair → ℝ} (c : Continuous V) : Integrable fun x => ψ x ^ 2 * V x := by
    simpa only [mul_comm] using integrable_weight h.1 h.2.1 c
  have e : 0 < -4 * s * (∫ x, ψ x ^ 2 * inner ℝ (x 0) (x 1)) + -4 * s * c * ∫ x, ψ x ^ 2 * ((‖x 0‖ ^ 2 + ‖x 1‖ ^ 2) / 2) := by
    rw [← integral_const_mul, ← integral_const_mul, ← integral_add ((I (by fun_prop)).const_mul _) ((I (by fun_prop)).const_mul _)]
    --> ⊢ 0 < ∫ (a : Pair), -4 * s * (ψ a ^ 2 * inner ℝ (a 0) (a 1)) + -4 * s * c * (ψ a ^ 2 * ((‖a 0‖ ^ 2 + ‖a 1‖ ^ 2) / 2))
    refine p.trans_eq (integral_congr_ae (.of_forall fun x => ?_))
    --> x : Pair
    --> ⊢ (fun x => (-s * (1 + c) * ‖x 0 + x 1‖ ^ 2 + s * (1 - c) * ‖x 0 - x 1‖ ^ 2) * ψ x ^ 2) x = (fun a => …) x
    simp only [norm_add_sq_real, norm_sub_sq_real]; /-> ⊢ (-s * (1 + c) * (‖x 0‖ ^ 2 + 2 * inner ℝ (x 0) (x 1) + ‖x 1‖ ^ 2) + s * (1 - c) * (‖x 0‖ ^ 2 - 2 * inner ℝ (x 0) (x 1) + ‖x 1‖ ^ 2)) * ψ x ^ 2 = -4 * s * (ψ x ^ 2 * inner ℝ (x 0) (x 1)) + -4 * s * c * (ψ x ^ 2 * ((‖x 0‖ ^ 2 + ‖x 1‖ ^ 2) / 2)) -/ ring
  have k : ‖∫ x, ψ x ^ 2 * inner ℝ (x 0) (x 1)‖ ≤ ∫ x, ψ x ^ 2 * ((‖x 0‖ ^ 2 + ‖x 1‖ ^ 2) / 2) :=
    norm_integral_le_of_norm_le (I (by fun_prop)) (.of_forall fun x => by
      --> x : Pair  ⊢ ‖ψ x ^ 2 * inner ℝ (x 0) (x 1)‖ ≤ ψ x ^ 2 * ((‖x 0‖ ^ 2 + ‖x 1‖ ^ 2) / 2)
      rw [norm_mul, Real.norm_of_nonneg (sq_nonneg _)]
      --> ⊢ ψ x ^ 2 * ‖inner ℝ (x 0) (x 1)‖ ≤ ψ x ^ 2 * ((‖x 0‖ ^ 2 + ‖x 1‖ ^ 2) / 2)
      gcongr
      --> ⊢ ‖inner ℝ (x 0) (x 1)‖ ≤ (‖x 0‖ ^ 2 + ‖x 1‖ ^ 2) / 2
      linarith [norm_inner_le_norm (𝕜 := ℝ) (x 0) (x 1), sq_nonneg (‖x 0‖ - ‖x 1‖)])
  unfold correlation
  --> ⊢ 0 < s * (-((∫ (x : Fin 2 → Space), ψ x ^ 2 * inner ℝ (x 0) (x 1)) / ∫ (x : Fin 2 → Space), ψ x ^ 2 * ((‖x 0‖ ^ 2 + ‖x 1‖ ^ 2) / 2)) - c)
  generalize ∫ x, ψ x ^ 2 * inner ℝ (x 0) (x 1) = A at *
  --> A : ℝ;  e : 0 < -4 * s * A + -4 * s * c * ∫ (x : Pair), ψ x ^ 2 * ((‖x 0‖ ^ 2 + ‖x 1‖ ^ 2) / 2)
  --> k : ‖A‖ ≤ ∫ (x : Pair), ψ x ^ 2 * ((‖x 0‖ ^ 2 + ‖x 1‖ ^ 2) / 2)
  --> ⊢ 0 < s * (-(A / ∫ (x : Fin 2 → Space), ψ x ^ 2 * ((‖x 0‖ ^ 2 + ‖x 1‖ ^ 2) / 2)) - c)
  generalize ∫ x, ψ x ^ 2 * ((‖x 0‖ ^ 2 + ‖x 1‖ ^ 2) / 2) = B at *
  --> B : ℝ;  e : 0 < -4 * s * A + -4 * s * c * B;  k : ‖A‖ ≤ B  ⊢ 0 < s * (-(A / B) - c)
  rcases ((norm_nonneg _).trans k).eq_or_lt with rfl | B0
  --> e : 0 < -4 * s * A + -4 * s * c * 0;  k : ‖A‖ ≤ 0  ⊢ 0 < s * (-(A / 0) - c)
  · simp [norm_le_zero_iff.1 k] at e
  --> B0 : 0 < B
  exact (div_pos e (show 0 < 4 * B by positivity)).trans_eq (by field_simp; /-> ⊢ s * (-A + -(c * B)) = s * (-A - c * B) -/ ring)

/-- Bounds on the two ground states' mean squares bound the correlation from both sides. -/
theorem claims {m lo hi b c : ℝ} (w0 : 0 < frequency) (b1 : b ≤ 1) (c1 : c ≤ 1)
    (h0 : ∀ E f g, Ground frequency 0 E f g → mean f (· ^ 2) = 1 → mean f (· ^ 4) = m)
    (h1 : ∀ E f g, Ground frequency 1 E f g → mean f (· ^ 2) = 1 → lo ≤ mean f (· ^ 4) ∧ mean f (· ^ 4) ≤ hi)
    (hb : (1 + b) * m < (1 - b) * lo) (hc : (1 - c) * hi < (1 + c) * m) : Claim b ∧ ¬Claim c := by
  constructor
  --> ⊢ Claim b
  · obtain ⟨L, -, up, ε, ε0, h⟩ := near_lowest (b := -1 * (1 + b)) (d := 1 * (1 - b)) w0 (sub_pos.2 hb) h0
      fun E f g G n => by nlinarith [h1 E f g G n]
    --> L : ℝ;  up : ∀ (ε : ℝ), 0 < ε → ∃ ψ, IsState 2 1 ψ ∧ energy ψ < L + ε;  ε : ℝ;  ε0 : 0 < ε
    --> h : ∀ (ψ : (Fin 2 → Space) → ℝ), IsState 2 1 ψ → energy ψ < L + ε → 0 < ∫ (x : Fin 2 → Space), (-1 * (1 + b) * ‖x 0 + x 1‖ ^ 2 + 1 * (1 - b) * ‖x 0 - x 1‖ ^ 2) * ψ x ^ 2
    obtain ⟨φ, sφ, e⟩ := up (ε / 2) (by linarith)
    --> φ : (Fin 2 → Space) → ℝ;  sφ : IsState 2 1 φ;  e : energy φ < L + ε / 2
    exact ⟨ε / 2, by linarith, fun ψ s k => by linarith [correlation_sign s (h ψ s (by linarith [k φ sφ]))]⟩
  --> ⊢ ¬Claim c
  · obtain ⟨L, low, up, ε, ε0, h⟩ := near_lowest (b := - -1 * (1 + c)) (d := -1 * (1 - c)) w0 (sub_pos.2 hc) h0
      fun E f g G n => by nlinarith [h1 E f g G n]
    --> L : ℝ;  low : ∀ (ψ : (Fin 2 → Space) → ℝ), IsState 2 1 ψ → L ≤ energy ψ
    --> up : ∀ (ε : ℝ), 0 < ε → ∃ ψ, IsState 2 1 ψ ∧ energy ψ < L + ε;  ε : ℝ;  ε0 : 0 < ε
    --> h : ∀ (ψ : (Fin 2 → Space) → ℝ), IsState 2 1 ψ → energy ψ < L + ε → 0 < ∫ (x : Fin 2 → Space), (- -1 * (1 + c) * ‖x 0 + x 1‖ ^ 2 + -1 * (1 - c) * ‖x 0 - x 1‖ ^ 2) * ψ x ^ 2
    rintro ⟨δ, δ0, k⟩
    --> δ : ℝ;  δ0 : 0 < δ
    --> k : ∀ (ψ : (Fin 2 → Space) → ℝ), IsState 2 1 ψ → (∀ (φ : (Fin 2 → Space) → ℝ), IsState 2 1 φ → energy ψ ≤ energy φ + δ) → c ≤ -correlation ψ
    --> ⊢ False
    obtain ⟨ψ, s, e⟩ := up (min ε δ) (lt_min ε0 δ0)
    --> ψ : (Fin 2 → Space) → ℝ;  s : IsState 2 1 ψ;  e : energy ψ < L + min ε δ
    linarith [correlation_sign s (h ψ s (by linarith [min_le_left ε δ])),
      k ψ s fun φ sφ => by linarith [low φ sφ, min_le_right ε δ]]

end

/-! ## The bootstrap's three ingredients: stationarity, positivity and the ground state's condition -/

section
variable {w l E : ℝ} {f g h : ℝ → ℝ}

lemma mean_poly (df : Dec f) (a b c d e : ℝ) (k : ∀ r, 0 < r → h r = a + b * r + c * r ^ 2 + d * r ^ 3 + e * r ^ 4) :
    mean f h = a * mean f (fun _ => 1) + b * mean f (·) + c * mean f (· ^ 2) + d * mean f (· ^ 3) + e * mean f (· ^ 4) := by
  unfold mean
  --> ⊢ ∫ (r : ℝ) in Ioi 0, h r * f r ^ 2 = ((((a * ∫ (r : ℝ) in Ioi 0, (fun x => 1) r * f r ^ 2) + b * ∫ (r : ℝ) in Ioi 0, (fun x => x) r * f r ^ 2) + c * ∫ (r : ℝ) in Ioi 0, (fun x => x ^ 2) r * f r ^ 2) + d * ∫ (r : ℝ) in Ioi 0, (fun x => x ^ 3) r * f r ^ 2) + e * ∫ (r : ℝ) in Ioi 0, (fun x => x ^ 4) r * f r ^ 2
  simp (disch := fun_prop) only [← integral_const_mul a, ← integral_const_mul b, ← integral_const_mul c,
    ← integral_const_mul d, ← integral_const_mul e, int_add]
  --> ⊢ ∫ (r : ℝ) in Ioi 0, h r * f r ^ 2 = ∫ (r : ℝ) in Ioi 0, a * (1 * f r ^ 2) + b * (r * f r ^ 2) + c * (r ^ 2 * f r ^ 2) + d * (r ^ 3 * f r ^ 2) + e * (r ^ 4 * f r ^ 2)
  exact int_congr fun r hr => by rw [k r hr]; /-> r : ℝ;  hr : 0 < r  ⊢ (a + b * r + c * r ^ 2 + d * r ^ 3 + e * r ^ 4) * f r ^ 2 = … -/ ring

def Vanishing (F : ℝ → ℝ) : Prop := Tame F ∧ Tendsto F (𝓝[>] 0) (𝓝 0)

/-- `⟨[H, O]⟩ = 0` for `O = A(r) p`, with `p²` removed by `⟨O H⟩ = E ⟨O⟩`. Here `B = r A'` and `C = r² A''`. -/
theorem Ground.stationary (G : Ground w l E f g) {A B C : ℝ → ℝ} {c : ℝ} (c0 : c ≠ 0) (hA : Vanishing A) (hB : Vanishing B)
    (hC : Vanishing C) (th : Tame h) (d : ∀ r, 0 < r → HasDerivAt A (B r / r) r ∧ HasDerivAt B ((B r + C r) / r) r ∧
      HasDerivAt C (c * h r + (2 * C r + 4 * pot w l E r * B r) / r + (w ^ 2 * r ^ 3 - 2 * l) * A r) r) : mean f h = 0 := by
  have df := G.df; have := G.dg; have := df.tame
  --> df : Dec f;  this✝ : Dec g;  this : Tame f
  have a : Dec fun r => 2 * ((f r + r * g r) ^ 2 - pot w l E r * f r ^ 2) := by fun_prop
  have b : Dec fun r => -2 * f r * (f r + r * g r) := by fun_prop
  have := parts (F := fun r => c * (h r * f r ^ 2)) (((hA.1.mul_dec a).add (hB.1.mul_dec b)).add (hC.1.mul_dec df.sq))
    (by fun_prop) ((((a.small hA.2).add (b.small hB.2)).add (df.sq.small hC.2)).trans (by simp)) fun r hr => by
      --> r : ℝ;  hr : 0 < r
      --> ⊢ HasDerivAt (fun r => A r * (2 * ((f r + r * g r) ^ 2 - pot w l E r * f r ^ 2)) + B r * (-2 * f r * (f r + r * g r)) + C r * f r ^ 2) (c * (h r * f r ^ 2)) r
      obtain ⟨_, _, _⟩ := d r hr
      --> left✝¹ : HasDerivAt A (B r / r) r;  left✝ : HasDerivAt B ((B r + C r) / r) r
      --> right✝ : HasDerivAt C (c * h r + (2 * C r + 4 * pot w l E r * B r) / r + (w ^ 2 * r ^ 3 - 2 * l) * A r) r
      have := G.d1 r hr; have := G.d2 r hr
      --> this✝ : HasDerivAt f (g r) r;  this : HasDerivAt g (pot w l E r / r ^ 2 * f r - 2 * g r / r) r
      unfold pot at *
      --> d : ∀ (r : ℝ), 0 < r → HasDerivAt A (B r / r) r ∧ HasDerivAt B ((B r + C r) / r) r ∧ HasDerivAt C (c * h r + (2 * C r + 4 * (w ^ 2 / 4 * r ^ 4 + l * r - E * r ^ 2) * B r) / r + (w ^ 2 * r ^ 3 - 2 * l) * A r) r
      --> a : Dec fun r => 2 * ((f r + r * g r) ^ 2 - (w ^ 2 / 4 * r ^ 4 + l * r - E * r ^ 2) * f r ^ 2)
      --> right✝ : HasDerivAt C (c * h r + (2 * C r + 4 * (w ^ 2 / 4 * r ^ 4 + l * r - E * r ^ 2) * B r) / r + (w ^ 2 * r ^ 3 - 2 * l) * A r) r
      --> this : HasDerivAt g ((w ^ 2 / 4 * r ^ 4 + l * r - E * r ^ 2) / r ^ 2 * f r - 2 * g r / r) r
      --> ⊢ HasDerivAt (fun r => A r * (2 * ((f r + r * g r) ^ 2 - (w ^ 2 / 4 * r ^ 4 + l * r - E * r ^ 2) * f r ^ 2)) + B r * (-2 * f r * (f r + r * g r)) + C r * f r ^ 2) (c * (h r * f r ^ 2)) r
      differentiate; field_simp; ring
  --> this : ∫ (r : ℝ) in Ioi 0, c * (h r * f r ^ 2) = 0
  rwa [integral_const_mul, mul_eq_zero_iff_left c0] at this

lemma parts_le {B F S : ℝ → ℝ} (hB : Dec B) (hF : Dec F) (hS : Dec S) (le : ∀ r, 0 < r → r * S r ≤ B r)
    (d : ∀ r, 0 < r → HasDerivAt B (F r) r) : ∫ r in Ioi 0, F r ≤ 0 :=
  neg_nonneg.1 (le_of_tendsto_of_tendsto (hS.small small_id) (int_limit hB hF d) (eventually_nhdsWithin_of_forall le))

/-- `⟨[H, p]⟩ = 0`, in which the density at the origin has a sign. -/
theorem Ground.force (G : Ground w l E f g) : mean f (fun r => l - w ^ 2 / 2 * r ^ 3) ≤ 0 := by
  have := G.df; have := G.dg
  --> this✝ : Dec f;  this : Dec g
  refine parts_le (B := fun r => (f r + r * g r) ^ 2 - pot w l E r * f r ^ 2)
    (S := fun r => -(w ^ 2 / 4 * r ^ 3 + l - E * r) * f r ^ 2) (by fun_prop) (by fun_prop) (by fun_prop)
    (fun r _ => by unfold pot; linarith [sq_nonneg (f r + r * g r)]) fun r hr => ?_
  --> r : ℝ;  hr : 0 < r
  --> ⊢ HasDerivAt (fun r => (f r + r * g r) ^ 2 - pot w l E r * f r ^ 2) ((fun r => l - w ^ 2 / 2 * r ^ 3) r * f r ^ 2) r
  have := G.d1 r hr; have := G.d2 r hr
  --> this✝ : HasDerivAt f (g r) r;  this : HasDerivAt g (pot w l E r / r ^ 2 * f r - 2 * g r / r) r
  unfold pot at *
  --> this : HasDerivAt g ((w ^ 2 / 4 * r ^ 4 + l * r - E * r ^ 2) / r ^ 2 * f r - 2 * g r / r) r
  --> ⊢ HasDerivAt (fun r => (f r + r * g r) ^ 2 - (w ^ 2 / 4 * r ^ 4 + l * r - E * r ^ 2) * f r ^ 2) … r
  differentiate; field_simp; /-> ⊢ 2 * (↑2 * (f r + r * g r) ^ (2 - 1) * (g r * 4 + (g r * 4 + (f r * (r ^ 3 * w ^ 2 + 4 * l - r * 4 * E) - g r * 4 * 2))) - (f r ^ 2 * (r ^ 4 * 4 * 0 + w ^ 2 * ↑4 * r ^ (4 - 1) + 4 * (r * 0 + l) - 4 * (r ^ 2 * 0 + ↑2 * E * r ^ (2 - 1))) + ↑2 * r * g r * (r ^ 3 * w ^ 2 + 4 * l - r * 4 * E) * f r ^ (2 - 1))) = f r ^ 2 * 4 * (l * 2 - r ^ 3 * w ^ 2) -/ ring

/-- `⟨O† O⟩ ≥ 0` for `O = exp (c r² / 2) (∂ + a / r + (b + c) r)`. -/
theorem Ground.positivity (G : Ground w l E f g) (a b : ℝ) {c : ℝ} (hc : c < w / 2) :
    mean (fun r => Real.exp (c / 2 * r ^ 2) * f r)
      (fun r => pot w l E r + a + 3 * b * r ^ 2 - (a + b * r ^ 2) ^ 2 - c ^ 2 * r ^ 4) ≤ 0 := by
  obtain ⟨df, dg⟩ := G.decay c hc
  --> df : Dec fun r => Real.exp (c / 2 * r ^ 2) * f r;  dg : Dec fun r => Real.exp (c / 2 * r ^ 2) * g r
  have A := (show Tame fun r => pot w l E r + a + 3 * b * r ^ 2 - (a + b * r ^ 2) ^ 2 - c ^ 2 * r ^ 4 by fun_prop).mul_dec df.sq
  --> A : Dec fun r => (pot w l E r + a + 3 * b * r ^ 2 - (a + b * r ^ 2) ^ 2 - c ^ 2 * r ^ 4) * (Real.exp (c / 2 * r ^ 2) * f r) ^ 2
  have O k := (Tame.id.mul_dec dg).add ((show Tame fun r => a + k * r ^ 2 by fun_prop).mul_dec df)
  --> O : ∀ (k : ℝ), Dec fun r => r * (Real.exp (c / 2 * r ^ 2) * g r) + (a + k * r ^ 2) * (Real.exp (c / 2 * r ^ 2) * f r)
  refine (int_mono A (A.add (O (b + c)).sq) fun r _ => le_add_of_nonneg_right (sq_nonneg _)).trans_eq
    (parts' (df.tame.mul_dec (O b)) (A.add (O (b + c)).sq) fun r hr => ?_)
  --> r : ℝ;  hr : 0 < r
  --> ⊢ HasDerivAt (fun r => r * (Real.exp (c / 2 * r ^ 2) * f r * (r * (Real.exp (c / 2 * r ^ 2) * g r) + (a + b * r ^ 2) * (Real.exp (c / 2 * r ^ 2) * f r)))) ((… - c ^ 2 * r ^ 4) * (Real.exp (c / 2 * r ^ 2) * f r) ^ 2 + (r * (Real.exp (c / 2 * r ^ 2) * g r) + (a + (b + c) * r ^ 2) * (Real.exp (c / 2 * r ^ 2) * f r)) ^ 2) r
  have := G.d1 r hr; have := G.d2 r hr
  --> this✝ : HasDerivAt f (g r) r;  this : HasDerivAt g (pot w l E r / r ^ 2 * f r - 2 * g r / r) r
  differentiate; field_simp; ring

/-- `⟨O† [H, O]⟩ ≥ 0` for the oscillator's lowering operator `O = ∂ + w r / 2`. -/
theorem Ground.condition (G : Ground w l E f g) (l0 : 0 ≤ l) :
    mean f (fun r => w * ((E - 3 * w / 2) * r ^ 2 - 3 / 2 * l * r)) ≤ 0 := by
  have df := G.df; have dg := G.dg
  --> df : Dec f;  dg : Dec g
  obtain ⟨_, _⟩ := G.smooth
  --> left✝ : ContDiffOn ℝ ∞ f (Ioi 0);  right✝ : ContDiffOn ℝ ∞ g (Ioi 0)
  have adm : Adm (fun r => g r + w / 2 * r * f r)
      fun r => (w / 2 * r ^ 2 - 1) * g r + (w ^ 2 / 4 * r ^ 3 + l - E * r + w * r) * f r := by
    refine ⟨by fun_prop, by fun_prop, by fun_prop, fun r hr => ?_⟩
    --> r : ℝ;  hr : 0 < r
    --> ⊢ HasDerivAt (fun r => r * (g r + w / 2 * r * f r)) ((w / 2 * r ^ 2 - 1) * g r + …) r
    have := G.d1 r hr; have := G.d2 r hr
    --> this✝ : HasDerivAt f (g r) r;  this : HasDerivAt g (pot w l E r / r ^ 2 * f r - 2 * g r / r) r
    differentiate; unfold pot; field_simp; /-> ⊢ (g r * 2 + w * r * f r) * 4 + (2 * (f r * (w ^ 2 * r ^ 3 + 4 * l - r * 4 * E) - g r * 2 * 4) + r * 4 * (f r * (2 * r * 0 + w) + g r * w * r)) = g r * 4 * (w * r ^ 2 - 2) + 2 * f r * (w ^ 2 * r ^ 3 + 4 * l - r * 4 * E + w * r * 4) -/ ring
  have A : Dec fun r => w * ((E - 3 * w / 2) * r ^ 2 - 3 / 2 * l * r) * f r ^ 2 := by fun_prop
  have Q := adm.dp.sq.add ((tame_pot w l E).mul_dec adm.df.sq)
  --> Q : Dec fun r => ((w / 2 * r ^ 2 - 1) * g r + (w ^ 2 / 4 * r ^ 3 + l - E * r + w * r) * f r) ^ 2 + pot w l E r * (g r + w / 2 * r * f r) ^ 2
  have F := (A.add Q).add ((Tame.const 2).mul_dec adm.df.sq)
  --> F : Dec fun r => w * ((E - 3 * w / 2) * r ^ 2 - 3 / 2 * l * r) * f r ^ 2 + (((w / 2 * r ^ 2 - 1) * g r + (w ^ 2 / 4 * r ^ 3 + l - E * r + w * r) * f r) ^ 2 + pot w l E r * (g r + w / 2 * r * f r) ^ 2) + 2 * (g r + w / 2 * r * f r) ^ 2
  have := df.tame
  --> this : Tame f
  have S := (adm.df.mul adm.dp.tame).sub (show Dec fun r => w ^ 2 / 2 * r ^ 2 * f r ^ 2 + w * r * f r * g r by fun_prop)
  --> S : Dec fun r => (g r + w / 2 * r * f r) * ((w / 2 * r ^ 2 - 1) * g r + (w ^ 2 / 4 * r ^ 3 + l - E * r + w * r) * f r) - (w ^ 2 / 2 * r ^ 2 * f r ^ 2 + w * r * f r * g r)
  refine (le_add_of_nonneg_right (G.lowest _ _ adm)).trans ((int_add A Q).trans_le
    ((int_mono (A.add Q) F fun r _ => le_add_of_nonneg_right (by positivity)).trans
    (parts_le ((Tame.id.mul_dec S).add ((Tame.const (l / 2)).mul_dec df.sq)) F S
      (fun r _ => le_add_of_nonneg_right (by positivity)) fun r hr => ?_)))
  --> r : ℝ;  hr : 0 < r
  --> ⊢ HasDerivAt (fun r => r * ((g r + w / 2 * r * f r) * ((w / 2 * r ^ 2 - 1) * g r + (w ^ 2 / 4 * r ^ 3 + l - E * r + w * r) * f r) - (w ^ 2 / 2 * r ^ 2 * f r ^ 2 + w * r * f r * g r)) + l / 2 * f r ^ 2) (… * f r ^ 2 + (((w / 2 * r ^ 2 - 1) * g r + (w ^ 2 / 4 * r ^ 3 + l - E * r + w * r) * f r) ^ 2 + pot w l E r * (g r + w / 2 * r * f r) ^ 2) + 2 * (g r + w / 2 * r * f r) ^ 2) r
  have := G.d1 r hr; have := G.d2 r hr
  --> this✝ : HasDerivAt f (g r) r;  this : HasDerivAt g (pot w l E r / r ^ 2 * f r - 2 * g r / r) r
  differentiate; unfold pot; field_simp; ring

/-! ## Consequences for the moments. From here on, only the four theorems above say anything about the state. -/

lemma Ground.virial (G : Ground w l E f g) (n : mean f (· ^ 2) = 1) : w ^ 2 * mean f (· ^ 4) = 2 * E - l * mean f (·) := by
  have := G.stationary (h := fun r => w ^ 2 * r ^ 4 + l * r - 2 * E * r ^ 2) (c := -2) (by simp) ⟨Tame.id, small_id⟩
    ⟨Tame.id, small_id⟩ ⟨Tame.const 0, tendsto_const_nhds⟩ (by fun_prop) fun r hr => by
      --> r : ℝ;  hr : 0 < r
      --> ⊢ HasDerivAt (fun r => r) (r / r) r ∧ HasDerivAt (fun r => r) ((r + 0) / r) r ∧ HasDerivAt (fun x => 0) (-2 * (w ^ 2 * r ^ 4 + l * r - 2 * E * r ^ 2) + (2 * 0 + 4 * pot w l E r * r) / r + (w ^ 2 * r ^ 3 - 2 * l) * r) r
      unfold pot
      --> ⊢ HasDerivAt (fun r => r) (r / r) r ∧ … ∧ HasDerivAt (fun x => 0) (… + (2 * 0 + 4 * (w ^ 2 / 4 * r ^ 4 + l * r - E * r ^ 2) * r) / r + (w ^ 2 * r ^ 3 - 2 * l) * r) r
      refine ⟨?_, ?_, ?_⟩ <;> differentiate <;> field_simp <;> ring
  --> this : (mean f fun r => w ^ 2 * r ^ 4 + l * r - 2 * E * r ^ 2) = 0
  rw [mean_poly G.df 0 l (-2 * E) 0 (w ^ 2) fun r _ => by ring, n] at this
  --> this : ((((0 * mean f fun x => 1) + l * mean f fun x => x) + -2 * E * 1 + 0 * mean f fun x => x ^ 3) + w ^ 2 * mean f fun x => x ^ 4) = 0
  linarith

lemma Ground.upper (G : Ground w l E f g) (l0 : 0 ≤ l) (n : mean f (· ^ 2) = 1) : E ≤ 3 / 2 * (w + l * mean f (·)) := by
  have := G.condition l0
  --> this : (mean f fun r => w * ((E - 3 * w / 2) * r ^ 2 - 3 / 2 * l * r)) ≤ 0
  rw [mean_poly G.df 0 (-3 / 2 * l * w) (w * (E - 3 * w / 2)) 0 0 fun r _ => by ring, n] at this
  --> this : ((((0 * mean f fun x => 1) + -3 / 2 * l * w * mean f fun x => x) + w * (E - 3 * w / 2) * 1 + 0 * mean f fun x => x ^ 3) + 0 * mean f fun x => x ^ 4) ≤ 0
  exact le_of_mul_le_mul_left (by linarith) G.w0

lemma Ground.lower (G : Ground w l E f g) (n : mean f (· ^ 2) = 1) (b : ℝ) :
    (w ^ 2 / 4 - b ^ 2) * mean f (· ^ 4) + l * mean f (·) + 3 * b ≤ E := by
  have := G.positivity 0 b (half_pos G.w0)
  --> this : (mean (fun r => Real.exp (0 / 2 * r ^ 2) * f r) fun r => pot w l E r + 0 + 3 * b * r ^ 2 - (0 + b * r ^ 2) ^ 2 - 0 ^ 2 * r ^ 4) ≤ 0
  simp only [zero_div, zero_mul, Real.exp_zero, one_mul] at this
  --> this : (mean (fun r => f r) fun r => pot w l E r + 0 + 3 * b * r ^ 2 - (0 + b * r ^ 2) ^ 2 - 0 ^ 2 * r ^ 4) ≤ 0
  rw [mean_poly G.df 0 l (3 * b - E) 0 (w ^ 2 / 4 - b ^ 2) fun r _ => by unfold pot; ring, n] at this
  --> this : ((((0 * mean f fun x => 1) + l * mean f fun x => x) + (3 * b - E) * 1 + 0 * mean f fun x => x ^ 3) + (w ^ 2 / 4 - b ^ 2) * mean f fun x => x ^ 4) ≤ 0
  linarith

/-- For the centre of mass, the lowest-order bootstrap is already exact. -/
theorem Ground.centre (G : Ground w 0 E f g) (n : mean f (· ^ 2) = 1) : mean f (· ^ 4) = 3 / w := by
  rw [eq_div_iff G.w0.ne']
  --> ⊢ (mean f fun x => x ^ 4) * w = 3
  exact mul_left_cancel₀ G.w0.ne' (by linarith [G.virial n, G.upper le_rfl n, G.lower n (w / 2)])

lemma hankel (df : Dec f) (a b c : ℝ) : 0 ≤ a ^ 2 * mean f (fun _ => 1) + 2 * a * b * mean f (·) +
    (b ^ 2 + 2 * a * c) * mean f (· ^ 2) + 2 * b * c * mean f (· ^ 3) + c ^ 2 * mean f (· ^ 4) := by
  rw [← mean_poly (h := fun r => (a + b * r + c * r ^ 2) ^ 2) df _ _ _ _ _ fun r _ => by ring]
  --> ⊢ 0 ≤ mean f fun r => (a + b * r + c * r ^ 2) ^ 2
  exact int_nonneg fun r _ => by positivity

theorem Ground.window (G : Ground w 1 E f g) (n : mean f (· ^ 2) = 1) {R μ : ℝ} (R0 : 0 < R) (μ0 : 0 < μ)
    (hμ : w ^ 2 * (3 * w / 4 + μ / 2) ≤ μ ^ 4) : 0 ≤ E ∧ 2 / R - 1 / (w ^ 2 * R ^ 4) ≤ E ∧ E ≤ 3 * (w + μ) / 2 := by
  have w0 := G.w0
  --> w0 : 0 < w
  have low := G.lower n 0
  --> low : (((w ^ 2 / 4 - 0 ^ 2) * mean f fun x => x ^ 4) + 1 * mean f fun x => x) + 3 * 0 ≤ E
  have up := G.upper zero_le_one n
  --> up : E ≤ 3 / 2 * (w + 1 * mean f fun x => x)
  obtain ⟨-, M, V, -⟩ := parts_nonneg f f
  --> M : 0 ≤ mean f fun x => x ^ 4;  V : 0 ≤ mean f fun x => x
  refine ⟨by linarith [mul_nonneg (sq_nonneg w) M], ?_, ?_⟩
  --> ⊢ 2 / R - 1 / (w ^ 2 * R ^ 4) ≤ E
  · have : 0 ≤ mean f fun r => r * (1 - r / R) ^ 2 + r ^ 2 * (w * r / 2 - 1 / (w * R ^ 2)) ^ 2 :=
      int_nonneg fun r _ => by positivity
    rw [mean_poly G.df 0 1 (1 / (w ^ 2 * R ^ 4) - 2 / R) 0 (w ^ 2 / 4) fun r _ => by field_simp; ring, n] at this
    --> this : 0 ≤ (((0 * mean f fun x => 1) + 1 * mean f fun x => x) + (1 / (w ^ 2 * R ^ 4) - 2 / R) * 1 + 0 * mean f fun x => x ^ 3) + w ^ 2 / 4 * mean f fun x => x ^ 4
    linarith
  --> ⊢ E ≤ 3 * (w + μ) / 2
  suffices mean f (·) ≤ μ by linarith
  have a := hankel G.df 1 (-mean f (·)) 0
  --> a : 0 ≤ ((((1 ^ 2 * mean f fun x => 1) + (2 * 1 * -mean f fun x => x) * mean f fun x => x) + ((-mean f fun x => x) ^ 2 + 2 * 1 * 0) * mean f fun x => x ^ 2) + (2 * -mean f fun x => x) * 0 * mean f fun x => x ^ 3) + 0 ^ 2 * mean f fun x => x ^ 4
  have b := hankel G.df 0 (-mean f (· ^ 3)) 1
  --> b : 0 ≤ ((((0 ^ 2 * mean f fun x => 1) + (2 * 0 * -mean f fun x => x ^ 3) * mean f fun x => x) + ((-mean f fun x => x ^ 3) ^ 2 + 2 * 0 * 1) * mean f fun x => x ^ 2) + (2 * -mean f fun x => x ^ 3) * 1 * mean f fun x => x ^ 3) + 1 ^ 2 * mean f fun x => x ^ 4
  have c := G.force
  --> c : (mean f fun r => 1 - w ^ 2 / 2 * r ^ 3) ≤ 0
  have d := G.virial n
  --> d : (w ^ 2 * mean f fun x => x ^ 4) = 2 * E - 1 * mean f fun x => x
  rw [mean_poly G.df 1 0 0 (-w ^ 2 / 2) 0 fun r _ => by ring] at c
  --> c : (((((1 * mean f fun x => 1) + 0 * mean f fun x => x) + 0 * mean f fun x => x ^ 2) + -w ^ 2 / 2 * mean f fun x => x ^ 3) + 0 * mean f fun x => x ^ 4) ≤ 0
  rw [n] at a b
  --> a : 0 ≤ (… + … * 1 + …) + 0 ^ 2 * mean f fun x => x ^ 4
  --> b : 0 ≤ (… + … * 1 + …) + 1 ^ 2 * mean f fun x => x ^ 4
  generalize mean f (·) = m at *
  --> m : ℝ;  low : ((w ^ 2 / 4 - 0 ^ 2) * mean f fun x => x ^ 4) + 1 * m + 3 * 0 ≤ E
  --> up : E ≤ 3 / 2 * (w + 1 * m);  V : 0 ≤ m
  --> a : 0 ≤ ((1 ^ 2 * mean f fun x => 1) + 2 * 1 * -m * m + ((-m) ^ 2 + 2 * 1 * 0) * 1 + 2 * -m * 0 * mean f fun x => x ^ 3) + 0 ^ 2 * mean f fun x => x ^ 4
  --> b : 0 ≤ ((0 ^ 2 * mean f fun x => 1) + (2 * 0 * -mean f fun x => x ^ 3) * m + … + …) + 1 ^ 2 * mean f fun x => x ^ 4
  --> c : ((((1 * mean f fun x => 1) + 0 * m + 0 * mean f fun x => x ^ 2) + -w ^ 2 / 2 * mean f fun x => x ^ 3) + 0 * mean f fun x => x ^ 4) ≤ 0
  --> d : (w ^ 2 * mean f fun x => x ^ 4) = 2 * E - 1 * m  ⊢ m ≤ μ
  have : m ^ 4 ≤ w ^ 2 * (3 * w / 4 + m / 2) := by
    have : (m ^ 2) ^ 2 ≤ (w ^ 2 / 2 * mean f (· ^ 3)) ^ 2 := by gcongr; /-> ⊢ m ^ 2 ≤ w ^ 2 / 2 * mean f fun x => x ^ 3 -/ linarith
    linear_combination this + w ^ 4 / 4 * b + w ^ 2 / 4 * d + w ^ 2 / 2 * up
  by_contra! k
  --> k : μ < m  ⊢ False
  have e : μ * m * μ ^ 3 ≤ μ * m * m ^ 3 := by gcongr
  linarith [mul_le_mul_of_nonneg_left this μ0.le, mul_le_mul_of_nonneg_left hμ V, mul_lt_mul_of_pos_left k (pow_pos w0 3)]

lemma Ground.gaussian (G : Ground w 1 E f g) (n : mean f (· ^ 2) = 1) {c H K τ θ : ℝ} (c0 : 0 < c) (hc : c < w / 2)
    (H0 : 0 ≤ H) (hE : E ≤ H) (K0 : 0 ≤ K) (τ0 : 0 < τ)
    (k : ∀ r, 0 < r → |h r| ≤ K * Real.exp (θ * r) * ((1 + (τ * r) ^ 4) / τ ^ 2)) :
    |mean f h| ≤ K * ((4 / τ ^ 2 + 16 * τ ^ 2 / (w ^ 2 / 4 - c ^ 2)) * H *
      Real.exp (16 / 15 * c * H / (w ^ 2 / 4 - c ^ 2) + θ ^ 2 / (4 * c))) := by
  have P := G.positivity (1 / 2) 0 hc
  --> P : (mean (fun r => Real.exp (c / 2 * r ^ 2) * f r) fun r => pot w 1 E r + 1 / 2 + 3 * 0 * r ^ 2 - (1 / 2 + 0 * r ^ 2) ^ 2 - c ^ 2 * r ^ 4) ≤ 0
  have β0 : 0 < w ^ 2 / 4 - c ^ 2 := by nlinarith
  obtain ⟨β, hβ⟩ : ∃ β, β = w ^ 2 / 4 - c ^ 2 := ⟨_, rfl⟩
  rw [← hβ] at β0 ⊢
  --> β0 : 0 < β
  --> ⊢ |mean f h| ≤ K * ((4 / τ ^ 2 + 16 * τ ^ 2 / β) * H * Real.exp (16 / 15 * c * H / β + θ ^ 2 / (4 * c)))
  have D := (show Tame fun r => pot w 1 E r + 1 / 2 + 3 * 0 * r ^ 2 - (1 / 2 + 0 * r ^ 2) ^ 2 - c ^ 2 * r ^ 4 by
    fun_prop).mul_dec (G.decay c hc).1.sq
  --> D : Dec fun r => (pot w 1 E r + 1 / 2 + 3 * 0 * r ^ 2 - (1 / 2 + 0 * r ^ 2) ^ 2 - c ^ 2 * r ^ 4) * (Real.exp (c / 2 * r ^ 2) * f r) ^ 2
  have N := ((Tame.id.pow 2).mul_dec G.df.sq).int.const_mul (H * Real.exp (16 / 15 * c * H / β))
  --> N : Integrable (fun x => H * Real.exp (16 / 15 * c * H / β) * (x ^ 2 * f x ^ 2)) (volume.restrict (Ioi 0))
  refine (norm_integral_le_of_norm_le (f := fun r => h r * f r ^ 2) ((D.int.fun_add N).const_mul (K * Real.exp (θ ^ 2 / (4 * c)) * (4 / τ ^ 2 + 16 * τ ^ 2 / β)))
    (ae_restrict_of_forall_mem measurableSet_Ioi fun r (hr : 0 < r) => ?_)).trans ?_
  --> r : ℝ;  hr : 0 < r
  --> ⊢ ‖h r * f r ^ 2‖ ≤ K * Real.exp (θ ^ 2 / (4 * c)) * (4 / τ ^ 2 + 16 * τ ^ 2 / β) * ((pot w 1 E r + 1 / 2 + 3 * 0 * r ^ 2 - (1 / 2 + 0 * r ^ 2) ^ 2 - c ^ 2 * r ^ 4) * (Real.exp (c / 2 * r ^ 2) * f r) ^ 2 + H * Real.exp (16 / 15 * c * H / β) * (r ^ 2 * f r ^ 2))
  · have a : (1 + (τ * r) ^ 4) / τ ^ 2 ≤ (4 / τ ^ 2 + 16 * τ ^ 2 / β) * (1 / 4 + β * r ^ 4 / 16) :=
      (le_add_of_nonneg_right (show 0 ≤ β * r ^ 4 / (4 * τ ^ 2) + 4 * τ ^ 2 / β by positivity)).trans_eq (by field_simp; /-> ⊢ ((1 + τ ^ 4 * r ^ 4) * β * 4 + (r ^ 4 * β ^ 2 + τ ^ 4 * 4 ^ 2)) * 16 = (β * 4 + τ ^ 4 * 16) * (16 + r ^ 4 * β * 4) -/ ring)
    have b : (E - 15 / 16 * β * r ^ 2) * Real.exp (c * r ^ 2) ≤ H * Real.exp (16 / 15 * c * H / β) := by
      rcases le_total (E - 15 / 16 * β * r ^ 2) 0 with z | z
      --> z : E - 15 / 16 * β * r ^ 2 ≤ 0
      · exact (mul_nonpos_of_nonpos_of_nonneg z (Real.exp_nonneg _)).trans (by positivity)
      --> z : 0 ≤ E - 15 / 16 * β * r ^ 2
      gcongr ?_ * Real.exp ?_
      --> ⊢ E - 15 / 16 * β * r ^ 2 ≤ H
      · nlinarith [sq_nonneg r]
      --> ⊢ c * r ^ 2 ≤ 16 / 15 * c * H / β
      · rw [le_div_iff₀ β0]; /-> ⊢ c * r ^ 2 * β ≤ 16 / 15 * c * H -/ linear_combination 16 / 15 * c * (z + hE)
    rw [norm_mul, Real.norm_of_nonneg (sq_nonneg _), Real.norm_eq_abs]
    --> ⊢ |h r| * f r ^ 2 ≤ …
    grw [k r hr, a, exp_le_gauss θ r c0]
    --> ⊢ K * (Real.exp (θ ^ 2 / (4 * c)) * Real.exp (c * r ^ 2)) * ((4 / τ ^ 2 + 16 * τ ^ 2 / β) * (1 / 4 + β * r ^ 4 / 16)) * f r ^ 2 ≤ …
    rw [mul_pow (Real.exp _), ← Real.exp_nat_mul, show ((2 : ℕ) : ℝ) * (c / 2 * r ^ 2) = c * r ^ 2 by push_cast; ring, pot]
    --> ⊢ … ≤ … * ((w ^ 2 / 4 * r ^ 4 + 1 * r - E * r ^ 2 + 1 / 2 + 3 * 0 * r ^ 2 - (1 / 2 + 0 * r ^ 2) ^ 2 - c ^ 2 * r ^ 4) * (Real.exp (c * r ^ 2) * f r ^ 2) + …)
    linear_combination K * Real.exp (θ ^ 2 / (4 * c)) * (4 / τ ^ 2 + 16 * τ ^ 2 / β) * f r ^ 2 *
      (r ^ 2 * b + Real.exp (c * r ^ 2) * (hr.le + r ^ 4 * hβ))
  --> ⊢ ∫ (x : ℝ) in Ioi 0, K * Real.exp (θ ^ 2 / (4 * c)) * (4 / τ ^ 2 + 16 * τ ^ 2 / β) * ((pot w 1 E x + 1 / 2 + 3 * 0 * x ^ 2 - (1 / 2 + 0 * x ^ 2) ^ 2 - c ^ 2 * x ^ 4) * (Real.exp (c / 2 * x ^ 2) * f x) ^ 2 + H * Real.exp (16 / 15 * c * H / β) * (x ^ 2 * f x ^ 2)) ≤ …
  · unfold mean at P n
    --> n : ∫ (r : ℝ) in Ioi 0, (fun x => x ^ 2) r * f r ^ 2 = 1
    --> P : ∫ (r : ℝ) in Ioi 0, (fun r => …) r * (fun r => Real.exp (c / 2 * r ^ 2) * f r) r ^ 2 ≤ 0
    rw [integral_const_mul, integral_add D.int N, integral_const_mul, n, Real.exp_add]
    --> ⊢ … * ((∫ (a : ℝ) in Ioi 0, (pot w 1 E a + 1 / 2 + 3 * 0 * a ^ 2 - (1 / 2 + 0 * a ^ 2) ^ 2 - c ^ 2 * a ^ 4) * (Real.exp (c / 2 * a ^ 2) * f a) ^ 2) + H * Real.exp (16 / 15 * c * H / β) * 1) ≤ K * ((4 / τ ^ 2 + 16 * τ ^ 2 / β) * H * (Real.exp (16 / 15 * c * H / β) * Real.exp (θ ^ 2 / (4 * c))))
    grw [P]
    --> ⊢ K * Real.exp (θ ^ 2 / (4 * c)) * (4 / τ ^ 2 + 16 * τ ^ 2 / β) * (0 + H * Real.exp (16 / 15 * c * H / β) * 1) ≤ K * ((4 / τ ^ 2 + 16 * τ ^ 2 / β) * H * (Real.exp (16 / 15 * c * H / β) * Real.exp (θ ^ 2 / (4 * c))))
    exact le_of_eq (by ring)

end

/-! ## The relations and positivity bounds of all orders -/

section
open Finset Numerics Nat

/-- All that the certificates use: linear relations among moments, and the bounds on them that positivity gives. -/
structure Moments (g a b t e M : ℝ) (w v : ℕ → ℝ) (s : ℕ → ℕ → ℝ) : Prop where
  rel : ∀ n : ℕ, ∑ u ∈ Finset.range 6, q g a b e (g * (n + 1)) u * w (n + u) = 0
  log : ∀ n : ℕ, ∑ u ∈ Finset.range 6, (q g a b e (g * (n + 1)) u * v (n + u) + dq g a b e (g * (n + 1)) u * w (n + u)) = 0
  sum : ∀ k n : ℕ, s k (n + 1) = g * (n + 1) * (s k n - w (n + k))
  one : s 2 0 = 1
  square : s 4 0 = (g * t) ^ 2 * M
  le : ∀ n z c, 1 ≤ z → 0 < c → c < Numerics.omega / 2 → (∀ u < 5, |w (n + u)| ≤ bound g t n z c ∧ |v (n + u)| ≤ bound g t n z c) ∧
    ∀ k ≤ 4, |s k n| ≤ bound g t n z c

def opW (g t : ℝ) (n : ℕ) (r : ℝ) : ℝ := (g * t * r) ^ n * Real.exp (-t * r) / (g * t) ^ 2

def opV (g t : ℝ) (n : ℕ) (r : ℝ) : ℝ := if n = 0 then 0 else opW g t n r * Real.log (g * t * r)

def opS (g t : ℝ) (k n : ℕ) (r : ℝ) : ℝ :=
  g ^ n * n ! * opW g t k r * (Real.exp (t * r) - ∑ j ∈ Finset.range n, (t * r) ^ j / j !)

variable {g t a b E : ℝ} {f f' : ℝ → ℝ}

lemma abs_mul_log {y : ℝ} (hy : 0 < y) : |y * Real.log y| ≤ 1 + y ^ 2 := by
  have a := mul_le_mul_of_nonneg_left (Real.log_le_sub_one_of_pos hy) hy.le
  --> a : y * Real.log y ≤ y * (y - 1)
  have b := mul_le_mul_of_nonneg_left (Real.one_sub_inv_le_log_of_pos hy) hy.le
  --> b : y * (1 - y⁻¹) ≤ y * Real.log y
  rw [mul_sub, mul_inv_cancel₀ hy.ne'] at b
  --> b : y * 1 - 1 ≤ y * Real.log y
  rw [abs_le]; /-> ⊢ -(1 + y ^ 2) ≤ y * Real.log y ∧ y * Real.log y ≤ 1 + y ^ 2 -/ constructor <;> linarith [sq_nonneg y]

lemma continuous_log (τ : ℝ) : Continuous fun r => τ * r * Real.log (τ * r) :=
  Real.continuous_mul_log.comp (continuous_const_mul τ)

lemma tame_log {τ : ℝ} (h : 0 < τ) : Tame fun r => τ * r * Real.log (τ * r) :=
  Tame.of_le (by fun_prop) (continuous_log τ).continuousOn fun _ hr => abs_mul_log (mul_pos h hr)

@[fun_prop] lemma tame_opW (n : ℕ) : Tame fun r => opW g t n r := by
  unfold opW; /-> ⊢ Tame fun r => (g * t * r) ^ n * Real.exp (-t * r) / (g * t) ^ 2 -/ exact (Tame.mul (by fun_prop) (.exp _)).div _

lemma opW_add (n u : ℕ) (r : ℝ) : opW g t (n + u) r = opW g t n r * (g * t * r) ^ u := by unfold opW; /-> ⊢ (g * t * r) ^ (n + u) * Real.exp (-t * r) / (g * t) ^ 2 = (g * t * r) ^ n * Real.exp (-t * r) / (g * t) ^ 2 * (g * t * r) ^ u -/ ring

lemma opV_succ (n : ℕ) (r : ℝ) : opV g t (n + 1) r = opW g t n r * (g * t * r * Real.log (g * t * r)) := by
  simp [opV, opW_add]; /-> ⊢ opW g t n r * (g * t * r) * Real.log (g * t * r) = opW g t n r * (g * t * r * Real.log (g * t * r)) -/ ring

lemma tame_opV (h : 0 < g * t) : ∀ n, Tame fun r => opV g t n r
  | 0 => Tame.const 0
  | n + 1 => by simp only [opV_succ]; /-> ⊢ Tame fun r => opW g t n r * (g * t * r * Real.log (g * t * r)) -/ exact (tame_opW n).mul (tame_log h)

lemma opS_succ (k n : ℕ) (r : ℝ) : opS g t k (n + 1) r = g * (n + 1) * (opS g t k n r - opW g t (n + k) r) := by
  simp only [opS, sum_range_succ, factorial_succ, add_comm n k, opW_add]
  --> ⊢ g ^ (n + 1) * ↑((n + 1) * n !) * opW g t k r * (Real.exp (t * r) - (∑ j ∈ Finset.range n, (t * r) ^ j / ↑j ! + (t * r) ^ n / ↑n !)) = g * (↑n + 1) * (g ^ n * ↑n ! * opW g t k r * (Real.exp (t * r) - ∑ j ∈ Finset.range n, (t * r) ^ j / ↑j !) - opW g t k r * (g * t * r) ^ n)
  push_cast; field_simp; /-> ⊢ g ^ (n + 1) * opW g t k r * (↑n ! * Real.exp (t * r) - (↑n ! * ∑ x ∈ Finset.range n, (t * r) ^ x / ↑x ! + (t * r) ^ n)) = opW g t k r * g * (↑n ! * g ^ n * (Real.exp (t * r) - ∑ x ∈ Finset.range n, (t * r) ^ x / ↑x !) - (t * r * g) ^ n) -/ ring

@[fun_prop] lemma tame_opS (k n : ℕ) : Tame fun r => opS g t k n r := by
  induction n with
  --> ⊢ Tame fun r => opS g t k 0 r
  | zero => simpa [opS] using (tame_opW k).mul (.exp t)
  --> ih : Tame fun r => opS g t k n r  ⊢ Tame fun r => opS g t k (n + 1) r
  | succ n ih => simp only [opS_succ]; /-> ⊢ Tame fun r => g * (↑n + 1) * (opS g t k n r - opW g t (n + k) r) -/ exact (Tame.const _).mul (ih.sub (tame_opW _))

lemma Ground.recursion {w : ℝ} (G : Ground w 1 E f f') (g0 : 0 < g) (t0 : 0 < t) (ha : a = g ^ 2 * t ^ 4 / w ^ 2)
    (hb : b = g ^ 3 * t ^ 3 / w ^ 2) {e : ℝ} (he : e = 4 * (g * t) ^ 2 / w ^ 2 * E) (A B : ℝ) (n : ℕ) :
    ∑ u ∈ Finset.range 6, (B * q g a b e (g * (n + 1)) u * mean f (opV g t (n + u)) +
      (A * q g a b e (g * (n + 1)) u + B * dq g a b e (g * (n + 1)) u) * mean f (opW g t (n + u))) = 0 := by
  have τ0 := mul_pos g0 t0
  --> τ0 : 0 < g * t
  have w0 := G.w0
  --> w0 : 0 < w
  have df := G.df
  --> df : Dec f
  have tv := tame_opV τ0
  --> tv : ∀ (n : ℕ), Tame fun r => opV g t n r
  have small {p p' : ℝ → ℝ} (t1 : Tame p) (t2 : Tame p') (c1 : Continuous p) (c2 : Continuous p') :
      Vanishing fun r => opW g t n r * (B * p r * (g * t * r * Real.log (g * t * r)) + (A * p r + B * p' r) * (g * t * r)) :=
    ⟨(tame_opW n).mul (.add (.mul (by fun_prop) (tame_log τ0)) (by fun_prop)),
      (Continuous.tendsto' (.mul (by unfold opW; fun_prop) (.add (.mul (by fun_prop) (continuous_log _)) (by fun_prop)))
        _ _ (by simp)).mono_left nhdsWithin_le_nhds⟩
  have := G.stationary (c := -t / (a * g ^ 2)) (by rw [ha, neg_div, neg_ne_zero]; /-> ⊢ t / (g ^ 2 * t ^ 4 / w ^ 2 * g ^ 2) ≠ 0 -/ positivity)
    (small (p := fun _ => 1) (p' := fun _ => 0) (by fun_prop) (by fun_prop) (by fun_prop) (by fun_prop))
    (small (p := fun r => n + 1 - t * r) (p' := fun _ => 1) (by fun_prop) (by fun_prop) (by fun_prop) (by fun_prop))
    (small (p := fun r => (n + 1 - t * r) ^ 2 - (n + 1)) (p' := fun r => 2 * (n + 1 - t * r) - 1)
      (by fun_prop) (by fun_prop) (by fun_prop) (by fun_prop))
    (h := fun r => ∑ u ∈ Finset.range 6, (B * q g a b e (g * (n + 1)) u * opV g t (n + u) r +
      (A * q g a b e (g * (n + 1)) u + B * dq g a b e (g * (n + 1)) u) * opW g t (n + u) r))
    (by simp only [sum_range_succ, sum_range_zero]; fun_prop) fun r hr => by
      --> r : ℝ;  hr : 0 < r  ⊢ (long)
      have : HasDerivAt (fun r => Real.log (g * t * r)) (1 / r) r :=
        ((hasDerivAt_const_mul (g * t)).log (by positivity)).congr_deriv (by field_simp)
      have : HasDerivAt (opW g t n) ((n / r - t) * opW g t n r) r := by
        unfold opW
        --> ⊢ HasDerivAt (fun r => (g * t * r) ^ n * Real.exp (-t * r) / (g * t) ^ 2) ((↑n / r - t) * ((g * t * r) ^ n * Real.exp (-t * r) / (g * t) ^ 2)) r
        differentiate
        --> ⊢ (↑n * (g * t * r) ^ (n - 1) * (0 * r + g * t * 1) * Real.exp (-t * r) + (g * t * r) ^ n * (Real.exp (-t * r) * (0 * r + -t * 1))) / (g * t) ^ 2 = (↑n / r - t) * …
        rcases n with _ | n
        --> small : ∀ {p p' : ℝ → ℝ}, Tame p → Tame p' → Continuous p → Continuous p' → Vanishing fun r => opW g t 0 r * …
        --> ⊢ (↑0 * (g * t * r) ^ (0 - 1) * (0 * r + g * t * 1) * Real.exp (-t * r) + (g * t * r) ^ 0 * …) / (g * t) ^ 2 = (↑0 / r - t) * ((g * t * r) ^ 0 * Real.exp (-t * r) / (g * t) ^ 2)
        · simp; /-> ⊢ -(Real.exp (-(t * r)) * t) / (g * t) ^ 2 = -(t * (Real.exp (-(t * r)) / (g * t) ^ 2)) -/ ring
        --> small : ∀ {p p' : ℝ → ℝ}, Tame p → Tame p' → Continuous p → Continuous p' → Vanishing fun r => opW g t (n + 1) r * …
        --> ⊢ (↑(n + 1) * (g * t * r) ^ (n + 1 - 1) * (0 * r + g * t * 1) * Real.exp (-t * r) + (g * t * r) ^ (n + 1) * …) / (g * t) ^ 2 = (↑(n + 1) / r - t) * ((g * t * r) ^ (n + 1) * Real.exp (-t * r) / (g * t) ^ 2)
        · simp only [Nat.add_sub_cancel]; field_simp; /-> ⊢ r * (↑(n + 1) * (g * t * r) ^ n * (r * 0 + g * t) + (g * t * r) ^ (n + 1) * (r * 0 + -t)) = (g * t * r) ^ (n + 1) * (↑(n + 1) - t * r) -/ ring
      have v u : B * q g a b e (g * (n + 1)) u * opV g t (n + u) r =
          B * q g a b e (g * (n + 1)) u * (opW g t (n + u) r * Real.log (g * t * r)) := by
        unfold opV
        --> ⊢ (B * q g a b e (g * (↑n + 1)) u * if n + u = 0 then 0 else opW g t (n + u) r * Real.log (g * t * r)) = …
        split_ifs with z
        --> z : n + u = 0  ⊢ B * q g a b e (g * (↑n + 1)) u * 0 = …
        · obtain ⟨rfl, rfl⟩ := Nat.add_eq_zero_iff.1 z; /-> small : ∀ {p p' : ℝ → ℝ}, Tame p → Tame p' → Continuous p → Continuous p' → Vanishing fun r => opW g t 0 r * …;  this : HasDerivAt (opW g t 0) ((↑0 / r - t) * opW g t 0 r) r;  z : 0 + 0 = 0  ⊢ B * q g a b e (g * (↑0 + 1)) 0 * 0 = B * q g a b e (g * (↑0 + 1)) 0 * (opW g t (0 + 0) r * Real.log (g * t * r)) -/ simp [q]
        --> z : ¬n + u = 0  ⊢ … = B * q g a b e (g * (↑n + 1)) u * (opW g t (n + u) r * Real.log (g * t * r))
        · rfl
      refine ⟨?_, ?_, ?_⟩ <;> differentiate
      · field_simp; /-> ⊢ opW g t n r * (t * (↑n - r * t) * g * (B * Real.log (r * t * g) + (A + B * 0)) + (r * t * g * Real.log (r * t * g) * 0 + B * (Real.log (r * t * g) * (r * 0 + t * g) + t * g) + (r * t * g * 0 + (A + B * 0) * (r * 0 + t * g)))) = t * opW g t n r * g * (B * Real.log (r * t * g) * (↑n + 1 - r * t) + (A * (↑n + 1 - r * t) + B)) -/ ring
      · field_simp; ring
      · simp only [v, opW_add]
        simp [sum_range_succ, q, dq, pot, ha, hb, he]
        field_simp; ring
  --> this : (mean f fun r => ∑ u ∈ Finset.range 6, (B * q g a b e (g * (↑n + 1)) u * opV g t (n + u) r + (A * q g a b e (g * (↑n + 1)) u + B * dq g a b e (g * (↑n + 1)) u) * opW g t (n + u) r)) = 0
  refine Eq.trans ?_ this
  --> ⊢ … = mean f fun r => ∑ u ∈ Finset.range 6, (B * q g a b e (g * (↑n + 1)) u * opV g t (n + u) r + (A * q g a b e (g * (↑n + 1)) u + B * dq g a b e (g * (↑n + 1)) u) * opW g t (n + u) r)
  simp only [mean, sum_mul]
  --> ⊢ ∑ u ∈ Finset.range 6, ((B * q g a b e (g * (↑n + 1)) u * ∫ (r : ℝ) in Set.Ioi 0, opV g t (n + u) r * f r ^ 2) + … * ∫ (r : ℝ) in Set.Ioi 0, opW g t (n + u) r * f r ^ 2) = ∫ (r : ℝ) in Set.Ioi 0, ∑ i ∈ Finset.range 6, (B * q g a b e (g * (↑n + 1)) i * opV g t (n + i) r + (A * q g a b e (g * (↑n + 1)) i + B * dq g a b e (g * (↑n + 1)) i) * opW g t (n + i) r) * f r ^ 2
  rw [integral_finsetSum _ fun u _ => Dec.int (by fun_prop)]
  --> ⊢ … = ∑ i ∈ Finset.range 6, ∫ (a_1 : ℝ) in Set.Ioi 0, (B * q g a b e (g * (↑n + 1)) i * opV g t (n + i) a_1 + … * opW g t (n + i) a_1) * f a_1 ^ 2
  refine sum_congr rfl fun u _ => ?_
  --> u : ℕ;  x✝ : u ∈ Finset.range 6
  --> ⊢ … + … = ∫ (a_1 : ℝ) in Set.Ioi 0, (B * q g a b e (g * (↑n + 1)) u * opV g t (n + u) a_1 + (A * q g a b e (g * (↑n + 1)) u + B * dq g a b e (g * (↑n + 1)) u) * opW g t (n + u) a_1) * f a_1 ^ 2
  collect
  --> ⊢ ∫ (r : ℝ) in Set.Ioi 0, B * q g a b e (g * (↑n + 1)) u * (opV g t (n + u) r * f r ^ 2) + … * (opW g t (n + u) r * f r ^ 2) = …
  exact int_congr fun r _ => by ring

lemma exp_remainder {x z : ℝ} (x0 : 0 ≤ x) (z1 : 1 ≤ z) (n : ℕ) :
    |Real.exp x - ∑ j ∈ Finset.range n, x ^ j / j !| ≤ Real.exp (z * x) / z ^ n := by
  have s (x : ℝ) := (hasSum_nat_add_iff' n).2 (Real.exp_eq_exp_ℝ ▸ NormedSpace.expSeries_div_hasSum_exp x)
  --> s : ∀ (x : ℝ), HasSum (fun n_1 => x ^ (n_1 + n) / ↑(n_1 + n)!) (Real.exp x - ∑ i ∈ Finset.range n, x ^ i / ↑i !)
  rw [abs_of_nonneg ((s x).nonneg fun j => by positivity), le_div_iff₀' (by positivity)]
  --> ⊢ z ^ n * (Real.exp x - ∑ i ∈ Finset.range n, x ^ i / ↑i !) ≤ Real.exp (z * x)
  refine (hasSum_le (fun j => ?_) ((s x).mul_left _) (s (z * x))).trans (sub_le_self _ (by positivity))
  --> j : ℕ  ⊢ z ^ n * (x ^ (j + n) / ↑(j + n)!) ≤ (z * x) ^ (j + n) / ↑(j + n)!
  rw [mul_pow, mul_div_assoc]
  --> ⊢ z ^ n * (x ^ (j + n) / ↑(j + n)!) ≤ z ^ (j + n) * (x ^ (j + n) / ↑(j + n)!)
  gcongr; /-> ⊢ n ≤ j + n -/ omega

theorem Ground.moments (G : Ground Numerics.omega 1 E f f') (N : mean f (· ^ 2) = 1) (E0 : 0 ≤ E) (hE : E ≤ Ehi) (g1 : 1 ≤ g) (t0 : 0 < t)
    (ha : a = g ^ 2 * t ^ 4 / Numerics.omega ^ 2) (hb : b = g ^ 3 * t ^ 3 / Numerics.omega ^ 2) :
    ∃ w v s, Moments g a b t (4 * (g * t) ^ 2 / Numerics.omega ^ 2 * E) (mean f (· ^ 4)) w v s := by
  have g0 : 0 < g := by linarith
  have df := G.df
  --> df : Dec f
  have zero k r : opS g t k 0 r = (g * t * r) ^ k / (g * t) ^ 2 := by
    simp [opS, opW, Real.exp_neg]; /-> ⊢ (g * t * r) ^ k * (Real.exp (t * r))⁻¹ / (g * t) ^ 2 * Real.exp (t * r) = (g * t * r) ^ k / (g * t) ^ 2 -/ field_simp
  refine ⟨fun n => mean f (opW g t n), fun n => mean f (opV g t n), fun k n => mean f (opS g t k n),
    fun n => by simpa using G.recursion g0 t0 ha hb rfl 1 0 n, fun n => by simpa using G.recursion g0 t0 ha hb rfl 0 1 n,
    fun k n => ?_, (int_congr fun r _ => by rw [zero]; field_simp).trans N, ?_, fun n z c z1 c0 hc => ?_⟩
  --> k n : ℕ
  --> ⊢ mean f (opS g t k (n + 1)) = g * (↑n + 1) * (mean f (opS g t k n) - mean f (opW g t (n + k)))
  · unfold mean
    --> ⊢ ∫ (r : ℝ) in Set.Ioi 0, opS g t k (n + 1) r * f r ^ 2 = g * (↑n + 1) * ((∫ (r : ℝ) in Set.Ioi 0, opS g t k n r * f r ^ 2) - ∫ (r : ℝ) in Set.Ioi 0, opW g t (n + k) r * f r ^ 2)
    rw [← integral_sub (Dec.int (by fun_prop)) (Dec.int (by fun_prop)), ← integral_const_mul]
    --> ⊢ … = ∫ (a : ℝ) in Set.Ioi 0, g * (↑n + 1) * (opS g t k n a * f a ^ 2 - opW g t (n + k) a * f a ^ 2)
    exact int_congr fun r _ => by rw [opS_succ]; /-> r : ℝ;  x✝ : 0 < r  ⊢ g * (↑n + 1) * (opS g t k n r - opW g t (n + k) r) * f r ^ 2 = g * (↑n + 1) * (opS g t k n r * f r ^ 2 - opW g t (n + k) r * f r ^ 2) -/ ring
  --> ⊢ mean f (opS g t 4 0) = (g * t) ^ 2 * mean f fun x => x ^ 4
  · unfold mean
    --> ⊢ ∫ (r : ℝ) in Set.Ioi 0, opS g t 4 0 r * f r ^ 2 = (g * t) ^ 2 * ∫ (r : ℝ) in Set.Ioi 0, (fun x => x ^ 4) r * f r ^ 2
    rw [← integral_const_mul]
    --> ⊢ … = ∫ (a : ℝ) in Set.Ioi 0, (g * t) ^ 2 * ((fun x => x ^ 4) a * f a ^ 2)
    exact int_congr fun r _ => by rw [zero]; /-> r : ℝ;  x✝ : 0 < r  ⊢ (g * t * r) ^ 4 / (g * t) ^ 2 * f r ^ 2 = (g * t) ^ 2 * ((fun x => x ^ 4) r * f r ^ 2) -/ field_simp
  --> n : ℕ;  z c : ℝ;  z1 : 1 ≤ z;  c0 : 0 < c;  hc : c < omega / 2
  --> ⊢ (∀ u < 5, |mean f (opW g t (n + u))| ≤ bound g t n z c ∧ |mean f (opV g t (n + u))| ≤ bound g t n z c) ∧ ∀ k ≤ 4, |mean f (opS g t k n)| ≤ bound g t n z c
  have y1 : 1 ≤ g * (n + 5) := one_le_mul_of_one_le_of_one_le g1 (by linarith [n.cast_nonneg (α := ℝ)])
  have near m (h : n ≤ m + 1) (k : m ≤ n + 5) : (g / z) ^ m * m ! ≤ z * (g * (n + 5)) ^ 5 * ((g / z) ^ n * n !) := by
    have step m : (g / z) ^ (m + 1) * (m + 1)! = g * (m + 1) / z * ((g / z) ^ m * m !) := by
      rw [factorial_succ]; push_cast; /-> ⊢ (g / z) ^ (m + 1) * ((↑m + 1) * ↑m !) = g * (↑m + 1) / z * ((g / z) ^ m * ↑m !) -/ ring
    rcases h.eq_or_lt with rfl | h
    --> y1 : 1 ≤ g * (↑(m + 1) + 5);  h : m + 1 ≤ m + 1;  k : m ≤ m + 1 + 5
    --> ⊢ (g / z) ^ m * ↑m ! ≤ z * (g * (↑(m + 1) + 5)) ^ 5 * ((g / z) ^ (m + 1) * ↑(m + 1)!)
    · grw [← y1]
      --> ⊢ (g / z) ^ m * ↑m ! ≤ z * 1 ^ 5 * ((g / z) ^ (m + 1) * ↑(m + 1)!)
      rw [step, ← mul_assoc, one_pow, mul_one, mul_div_cancel₀ _ (by positivity)]
      --> ⊢ (g / z) ^ m * ↑m ! ≤ g * (↑m + 1) * ((g / z) ^ m * ↑m !)
      exact le_mul_of_one_le_left (by positivity) (one_le_mul_of_one_le_of_one_le g1 (by simp))
    --> h : n < m + 1
    obtain ⟨u, rfl⟩ := Nat.exists_eq_add_of_le (Nat.le_of_lt_succ h)
    --> u : ℕ;  h✝ : n ≤ n + u + 1;  k : n + u ≤ n + 5;  h : n < n + u + 1
    --> ⊢ (g / z) ^ (n + u) * ↑(n + u)! ≤ z * (g * (↑n + 5)) ^ 5 * ((g / z) ^ n * ↑n !)
    have : ∀ u ≤ 5, (g / z) ^ (n + u) * (n + u)! ≤ (g * (n + 5)) ^ u * ((g / z) ^ n * n !) := fun u hu => by
      --> h✝ : n ≤ n + u✝ + 1;  k : n + u✝ ≤ n + 5;  h : n < n + u✝ + 1;  hu : u ≤ 5
      --> ⊢ (g / z) ^ (n + u) * ↑(n + u)! ≤ (g * (↑n + 5)) ^ u * ((g / z) ^ n * ↑n !)
      induction u with
      --> k : n + u ≤ n + 5;  h : n < n + u + 1;  hu : 0 ≤ 5
      --> ⊢ (g / z) ^ (n + 0) * ↑(n + 0)! ≤ (g * (↑n + 5)) ^ 0 * ((g / z) ^ n * ↑n !)
      | zero => simp
      | succ u ih =>
        --> ih : u ≤ 5 → (g / z) ^ (n + u) * ↑(n + u)! ≤ (g * (↑n + 5)) ^ u * ((g / z) ^ n * ↑n !)
        --> hu : u + 1 ≤ 5
        --> ⊢ (g / z) ^ (n + (u + 1)) * ↑(n + (u + 1))! ≤ (g * (↑n + 5)) ^ (u + 1) * ((g / z) ^ n * ↑n !)
        rw [← add_assoc, step, _root_.pow_succ', mul_assoc (g * _)]
        --> ⊢ g * (↑(n + u) + 1) / z * ((g / z) ^ (n + u) * ↑(n + u)!) ≤ g * (↑n + 5) * ((g * (↑n + 5)) ^ u * ((g / z) ^ n * ↑n !))
        refine mul_le_mul ((_root_.div_le_self (by positivity) z1).trans ?_) (ih (by omega)) (by positivity) (by positivity)
        --> ⊢ g * (↑(n + u) + 1) ≤ g * (↑n + 5)
        gcongr g * ?_; norm_cast; /-> ⊢ n + u + 1 ≤ n + 5 -/ omega
    refine (this u (by omega)).trans ?_
    --> ⊢ (g * (↑n + 5)) ^ u * ((g / z) ^ n * ↑n !) ≤ z * (g * (↑n + 5)) ^ 5 * ((g / z) ^ n * ↑n !)
    gcongr ?_ * _
    --> ⊢ (g * (↑n + 5)) ^ u ≤ z * (g * (↑n + 5)) ^ 5
    exact (pow_le_pow_right₀ y1 (by omega)).trans (le_mul_of_one_le_left (by positivity) z1)
  obtain ⟨K, hK⟩ : ∃ K, K = z * (g * (n + 5)) ^ 5 * ((g / z) ^ n * n !) := ⟨_, rfl⟩
  have K0 : 0 ≤ K := by rw [hK]; /-> ⊢ 0 ≤ z * (g * (↑n + 5)) ^ 5 * ((g / z) ^ n * ↑n !) -/ positivity
  rw [← hK] at near
  --> near : ∀ (m : ℕ), n ≤ m + 1 → m ≤ n + 5 → (g / z) ^ m * ↑m ! ≤ K
  have main {h : ℝ → ℝ} (k : ℕ) (hk : k ≤ 4)
      (le : ∀ r, 0 < r → |h r| ≤ 2 * (K * Real.exp ((z - 1) * t * r) * ((g * t * r) ^ k / (g * t) ^ 2))) :
      |mean f h| ≤ bound g t n z c := by
    refine (G.gaussian N (K := 2 * K) (θ := (z - 1) * t) c0 hc (E0.trans hE) hE (by positivity) (mul_pos g0 t0)
      fun r hr => (le r hr).trans ?_).trans_eq (by rw [hK, bound]; ring)
    --> r : ℝ;  hr : 0 < r
    --> ⊢ 2 * (K * Real.exp ((z - 1) * t * r) * ((g * t * r) ^ k / (g * t) ^ 2)) ≤ 2 * K * Real.exp ((z - 1) * t * r) * ((1 + (g * t * r) ^ 4) / (g * t) ^ 2)
    simp only [← mul_assoc]
    --> ⊢ 2 * K * Real.exp ((z - 1) * t * r) * ((g * t * r) ^ k / (g * t) ^ 2) ≤ …
    gcongr
    --> ⊢ (g * t * r) ^ k ≤ 1 + (g * t * r) ^ 4
    rcases le_total (g * t * r) 1 with y | y
    --> y : g * t * r ≤ 1
    · exact (pow_le_one₀ (by positivity) y).trans (le_add_of_nonneg_right (by positivity))
    --> y : 1 ≤ g * t * r
    · exact (pow_le_pow_right₀ y hk).trans (by simp)
  have ex r : Real.exp ((z - 1) * t * r) = Real.exp (z * (t * r)) * Real.exp (-t * r) := by
    rw [← Real.exp_add]; congr 1; /-> ⊢ (z - 1) * t * r = z * (t * r) + -t * r -/ ring
  have W0 m r (hr : 0 < r) : 0 ≤ opW g t m r := by unfold opW; /-> ⊢ 0 ≤ (g * t * r) ^ m * Real.exp (-t * r) / (g * t) ^ 2 -/ positivity
  have hW m (h : n ≤ m + 1) (k : m ≤ n + 5) r (hr : 0 < r) :
      opW g t m r ≤ K * Real.exp ((z - 1) * t * r) * ((g * t * r) ^ 0 / (g * t) ^ 2) := by
    grw [← near m h k, ex, ← Real.pow_div_factorial_le_exp (z * (t * r)) (by positivity) m]
    --> ⊢ opW g t m r ≤ (g / z) ^ m * ↑m ! * ((z * (t * r)) ^ m / ↑m ! * Real.exp (-t * r)) * ((g * t * r) ^ 0 / (g * t) ^ 2)
    refine le_of_eq ?_
    --> ⊢ opW g t m r = …
    simp only [opW, div_pow, mul_pow]; /-> ⊢ g ^ m * t ^ m * r ^ m * Real.exp (-t * r) / (g ^ 2 * t ^ 2) = g ^ m / z ^ m * ↑m ! * (z ^ m * (t ^ m * r ^ m) / ↑m ! * Real.exp (-t * r)) * (g ^ 0 * t ^ 0 * r ^ 0 / (g ^ 2 * t ^ 2)) -/ field_simp
  refine ⟨fun u hu => ⟨main 0 (by simp) fun r hr => ?_, main 0 (by simp) fun r hr => ?_⟩, fun k hk => main k hk fun r hr => ?_⟩
  --> u : ℕ;  hu : u < 5;  r : ℝ;  hr : 0 < r
  --> ⊢ |opW g t (n + u) r| ≤ 2 * (K * Real.exp ((z - 1) * t * r) * ((g * t * r) ^ 0 / (g * t) ^ 2))
  · rw [abs_of_nonneg (W0 _ r hr)]
    --> ⊢ opW g t (n + u) r ≤ 2 * (K * Real.exp ((z - 1) * t * r) * ((g * t * r) ^ 0 / (g * t) ^ 2))
    linarith [W0 (n + u) r hr, hW (n + u) (by omega) (by omega) r hr]
  --> u : ℕ;  hu : u < 5;  r : ℝ;  hr : 0 < r
  --> ⊢ |opV g t (n + u) r| ≤ 2 * (K * Real.exp ((z - 1) * t * r) * ((g * t * r) ^ 0 / (g * t) ^ 2))
  · rcases e : n + u with _ | m
    --> e : n + u = 0
    --> ⊢ |opV g t 0 r| ≤ 2 * (K * Real.exp ((z - 1) * t * r) * ((g * t * r) ^ 0 / (g * t) ^ 2))
    · rw [opV, if_pos rfl, abs_zero]; /-> ⊢ 0 ≤ 2 * (K * Real.exp ((z - 1) * t * r) * ((g * t * r) ^ 0 / (g * t) ^ 2)) -/ positivity
    --> m : ℕ;  e : n + u = m + 1
    --> ⊢ |opV g t (m + 1) r| ≤ 2 * (K * Real.exp ((z - 1) * t * r) * ((g * t * r) ^ 0 / (g * t) ^ 2))
    rw [opV_succ, abs_mul, abs_of_nonneg (W0 _ r hr)]
    --> ⊢ opW g t m r * |g * t * r * Real.log (g * t * r)| ≤ …
    refine (mul_le_mul_of_nonneg_left (abs_mul_log (by positivity)) (W0 _ r hr)).trans ?_
    --> ⊢ opW g t m r * (1 + (g * t * r) ^ 2) ≤ 2 * (K * Real.exp ((z - 1) * t * r) * ((g * t * r) ^ 0 / (g * t) ^ 2))
    linarith [opW_add (g := g) (t := t) m 2 r, hW m (by omega) (by omega) r hr, hW (m + 2) (by omega) (by omega) r hr]
  --> k : ℕ;  hk : k ≤ 4;  r : ℝ;  hr : 0 < r
  --> ⊢ |opS g t k n r| ≤ 2 * (K * Real.exp ((z - 1) * t * r) * ((g * t * r) ^ k / (g * t) ^ 2))
  · refine le_trans ?_ (le_mul_of_one_le_left (by positivity) one_le_two)
    --> ⊢ |opS g t k n r| ≤ K * Real.exp ((z - 1) * t * r) * ((g * t * r) ^ k / (g * t) ^ 2)
    have := W0 k r hr
    --> this : 0 ≤ opW g t k r
    rw [opS, abs_mul, abs_of_nonneg (by positivity)]
    --> ⊢ g ^ n * ↑n ! * opW g t k r * |Real.exp (t * r) - ∑ j ∈ Finset.range n, (t * r) ^ j / ↑j !| ≤ …
    grw [exp_remainder (by positivity) z1, ← near n (by omega) (by omega), ex]
    --> ⊢ g ^ n * ↑n ! * opW g t k r * (Real.exp (z * (t * r)) / z ^ n) ≤ (g / z) ^ n * ↑n ! * (Real.exp (z * (t * r)) * Real.exp (-t * r)) * ((g * t * r) ^ k / (g * t) ^ 2)
    exact le_of_eq (by unfold opW; /-> ⊢ g ^ n * ↑n ! * ((g * t * r) ^ k * Real.exp (-t * r) / (g * t) ^ 2) * (Real.exp (z * (t * r)) / z ^ n) = … -/ ring)

end

/-! ## Step 2: certificates that narrow down the energy -/

section
open Finset Numerics
local notation "rng" => Finset.range

lemma sum_shift (u N L : ℕ) (T v : ℕ → ℝ) (z : ∀ n, N ≤ n → T n = 0) (h : u + N ≤ L) :
    ∑ n ∈ rng L, (if n < u then 0 else T (n - u)) * v n = ∑ n ∈ rng N, T n * v (n + u) := by
  obtain ⟨k, rfl⟩ := Nat.exists_eq_add_of_le h
  --> k : ℕ;  h : u + N ≤ u + N + k
  --> ⊢ ∑ n ∈ rng (u + N + k), (if n < u then 0 else T (n - u)) * v n = ∑ n ∈ rng N, T n * v (n + u)
  rw [add_assoc, sum_range_add, sum_eq_zero (s := rng u) (by simp +contextual), sum_range_add]
  --> ⊢ 0 + (∑ x ∈ rng N, (if u + x < u then 0 else T (u + x - u)) * v (u + x) + ∑ x ∈ rng k, (if u + (N + x) < u then 0 else T (u + (N + x) - u)) * v (u + (N + x))) = ∑ n ∈ rng N, T n * v (n + u)
  simp [z, add_comm u]

lemma sum_times (a L : ℕ) (T : ℕ → ℝ) (x : ℝ) (z : ∀ n, L ≤ n + a → T n = 0) (h : a ≤ L) :
    ∑ n ∈ rng L, (if n < a then 0 else T (n - a)) * x ^ n = x ^ a * ∑ n ∈ rng L, T n * x ^ n := by
  have := sum_shift 0 (L - a) L T (x ^ ·) (fun n _ => z n (by omega)) (by omega)
  --> this : ∑ n ∈ rng L, (if n < 0 then 0 else T (n - 0)) * x ^ n = ∑ n ∈ rng (L - a), T n * x ^ (n + 0)
  simp only [Nat.not_lt_zero, if_false, Nat.sub_zero] at this
  --> this : ∑ x_1 ∈ rng L, T x_1 * x ^ x_1 = ∑ n ∈ rng (L - a), T n * x ^ (n + 0)
  rw [sum_shift a (L - a) L T (x ^ ·) (fun n _ => z n (by omega)) (by omega), this, mul_sum]
  --> ⊢ ∑ n ∈ rng (L - a), T n * x ^ (n + a) = ∑ i ∈ rng (L - a), x ^ a * (T i * x ^ (i + 0))
  exact sum_congr rfl fun n _ => by ring

lemma abs_sum_le {n : ℕ} {f g : ℕ → ℝ} (h : ∀ i < n, |f i| ≤ g i) : |∑ i ∈ rng n, f i| ≤ ∑ i ∈ rng n, g i :=
  (abs_sum_le_sum_abs _ _).trans (sum_le_sum fun i hi => h i (Finset.mem_range.1 hi))

theorem narrow {δ M old new : ℝ} {w v s} {p : ℕ} (m : Moments g1 a1 b1 t1 (e1 + δ) M w v s) (g0 : 0 < g1)
    (ok : ∀ n < N1 + 5, 1 ≤ z1 n ∧ 0 < c1 n ∧ c1 n < Numerics.omega / 2) (hp : p ≤ P1) (new0 : 0 < new)
    (h : narrowing p old new < 1) (hδ : |δ| ≤ old) : |δ| ≤ new := by
  have le n (hn : n < N1 + 5) := m.le n _ _ (ok n hn).1 (ok n hn).2.1 (ok n hn).2.2
  --> le : ∀ n < N1 + 5, (∀ u < 5, |w (n + u)| ≤ bound g1 t1 n (z1 n) (c1 n) ∧ |v (n + u)| ≤ bound g1 t1 n (z1 n) (c1 n)) ∧ ∀ k ≤ 4, |s k n| ≤ bound g1 t1 n (z1 n) (c1 n)
  have shift (T : ℕ → ℝ) (z : ∀ j, ¬j < P1 → T j = 0) := sum_times 1 (P1 + 1) T δ (fun j _ => z j (by omega)) (by omega)
  --> shift : ∀ (T : ℕ → ℝ), (∀ (j : ℕ), ¬j < P1 → T j = 0) → ∑ n ∈ rng (P1 + 1), (if n < 1 then 0 else T (n - 1)) * δ ^ n = δ ^ 1 * ∑ n ∈ rng (P1 + 1), T n * δ ^ n
  simp only [Nat.lt_one_iff] at shift
  --> shift : ∀ (T : ℕ → ℝ), (∀ (j : ℕ), ¬j < P1 → T j = 0) → ∑ x ∈ rng (P1 + 1), (if x = 0 then 0 else T (x - 1)) * δ ^ x = …
  have A (n u : ℕ) : ∑ j ∈ rng (P1 + 1), δ ^ j * (termX p n u j * v (n + u) + termY p n u j * w (n + u)) =
      (∑ j ∈ rng (P1 + 1), multX p n j * δ ^ j) *
        (q g1 a1 b1 (e1 + δ) (g1 * (n + 1)) u * v (n + u) + dq g1 a1 b1 (e1 + δ) (g1 * (n + 1)) u * w (n + u)) +
      (∑ j ∈ rng (P1 + 1), multY p n j * δ ^ j) * (q g1 a1 b1 (e1 + δ) (g1 * (n + 1)) u * w (n + u)) +
      ∑ j ∈ rng (P1 + 1), δ ^ j * (if j = p ∧ u = 2 ∧ n < N1 then weight n else 0) * w (n + u) := by
    have a : q g1 a1 b1 (e1 + δ) (g1 * (n + 1)) u = qa n u + δ * qb n u := by
      rcases u with _ | _ | _ | _ | _ | u <;> simp [q, qa, qb] <;> ring
    have b : dq g1 a1 b1 (e1 + δ) (g1 * (n + 1)) u = qc n u + δ * qd u := by
      rcases u with _ | _ | _ | _ | _ | u <;> simp [dq, qc, qd]; /-> a : q g1 a1 b1 (e1 + δ) (g1 * (↑n + 1)) (0 + 1 + 1) = qa n (0 + 1 + 1) + δ * qb n (0 + 1 + 1)  ⊢ g1 * (-δ + -e1 + -(3 * a1)) = g1 * (-e1 + -(3 * a1)) + -(δ * g1) -/ ring
    have x := shift (multX p n) fun j hj => by simp [multX, hj]
    --> x : ∑ x ∈ rng (P1 + 1), (if x = 0 then 0 else multX p n (x - 1)) * δ ^ x = δ ^ 1 * ∑ n_1 ∈ rng (P1 + 1), multX p n n_1 * δ ^ n_1
    have y := shift (multY p n) fun j hj => by simp [multY, hj]
    --> y : ∑ x ∈ rng (P1 + 1), (if x = 0 then 0 else multY p n (x - 1)) * δ ^ x = δ ^ 1 * ∑ n_1 ∈ rng (P1 + 1), multY p n n_1 * δ ^ n_1
    trans (∑ j ∈ rng (P1 + 1), multX p n j * δ ^ j) * (qa n u * v (n + u) + qc n u * w (n + u)) +
      (∑ j ∈ rng (P1 + 1), multY p n j * δ ^ j) * (qa n u * w (n + u)) +
      (∑ j ∈ rng (P1 + 1), (if j = 0 then 0 else multX p n (j - 1)) * δ ^ j) * (qb n u * v (n + u) + qd u * w (n + u)) +
      (∑ j ∈ rng (P1 + 1), (if j = 0 then 0 else multY p n (j - 1)) * δ ^ j) * (qb n u * w (n + u)) +
      ∑ j ∈ rng (P1 + 1), δ ^ j * (if j = p ∧ u = 2 ∧ n < N1 then weight n else 0) * w (n + u)
    --> ⊢ … = … * (qa n u * v (n + u) + qc n u * w (n + u)) + … * (qa n u * w (n + u)) + (∑ j ∈ rng (P1 + 1), (if j = 0 then 0 else multX p n (j - 1)) * δ ^ j) * (qb n u * v (n + u) + qd u * w (n + u)) + (∑ j ∈ rng (P1 + 1), (if j = 0 then 0 else multY p n (j - 1)) * δ ^ j) * (qb n u * w (n + u)) + …
    · simp only [sum_mul, ← sum_add_distrib, termX, termY]
      exact sum_congr rfl fun j _ => by split_ifs <;> ring
    · rw [x, y, a, b]; ring
  have C (N : ℕ) : ∑ n ∈ rng N, weight n * w (n + 2) = 1 - weight N * s 2 N := by
    induction N with
    --> ⊢ ∑ n ∈ rng 0, weight n * w (n + 2) = 1 - weight 0 * s 2 0
    | zero => simp [weight, m.one]
    | succ N ih =>
      --> ih : ∑ n ∈ rng N, weight n * w (n + 2) = 1 - weight N * s 2 N
      --> ⊢ ∑ n ∈ rng (N + 1), weight n * w (n + 2) = 1 - weight (N + 1) * s 2 (N + 1)
      rw [sum_range_succ, ih, m.sum]
      --> ⊢ 1 - weight N * s 2 N + weight N * w (N + 2) = 1 - weight (N + 1) * (g1 * (↑N + 1) * (s 2 N - w (N + 2)))
      simp only [weight, Nat.factorial_succ]
      --> ⊢ 1 - 1 / (g1 ^ N * ↑N.factorial) * s 2 N + 1 / (g1 ^ N * ↑N.factorial) * w (N + 2) = 1 - 1 / (g1 ^ (N + 1) * ↑((N + 1) * N.factorial)) * …
      push_cast; field_simp; /-> ⊢ (g1 ^ N * ↑N.factorial - s 2 N + w (N + 2)) * g1 ^ (N + 1) = g1 ^ N * (↑N.factorial * g1 ^ (N + 1) - g1 * (s 2 N - w (N + 2))) -/ ring
  have B : ∑ j ∈ rng (P1 + 1), δ ^ j * ∑ n ∈ rng (N1 + 5),
      ((∑ u ∈ rng 6, if n < u then 0 else termX p (n - u) u j) * v n +
        (∑ u ∈ rng 6, if n < u then 0 else termY p (n - u) u j) * w n) = δ ^ p * (1 - weight N1 * s 2 N1) := by
    trans ∑ j ∈ rng (P1 + 1), δ ^ j * ∑ n ∈ rng N1, ∑ u ∈ rng 6, (termX p n u j * v (n + u) + termY p n u j * w (n + u))
    --> ⊢ … = ∑ j ∈ rng (P1 + 1), δ ^ j * ∑ n ∈ rng N1, ∑ u ∈ rng 6, (termX p n u j * v (n + u) + termY p n u j * w (n + u))
    · refine sum_congr rfl fun j _ => congrArg _ ?_
      --> j : ℕ;  x✝ : j ∈ rng (P1 + 1)
      --> ⊢ ∑ n ∈ rng (N1 + 5), ((∑ u ∈ rng 6, if n < u then 0 else termX p (n - u) u j) * v n + (∑ u ∈ rng 6, if n < u then 0 else termY p (n - u) u j) * w n) = ∑ n ∈ rng N1, ∑ u ∈ rng 6, (termX p n u j * v (n + u) + termY p n u j * w (n + u))
      simp only [sum_mul, ← sum_add_distrib]
      --> ⊢ ∑ x ∈ rng (N1 + 5), ∑ x_1 ∈ rng 6, ((if x < x_1 then 0 else termX p (x - x_1) x_1 j) * v x + (if x < x_1 then 0 else termY p (x - x_1) x_1 j) * w x) = …
      rw [sum_comm, sum_comm (s := rng N1)]
      --> ⊢ ∑ y ∈ rng 6, ∑ x ∈ rng (N1 + 5), ((if x < y then 0 else termX p (x - y) y j) * v x + (if x < y then 0 else termY p (x - y) y j) * w x) = ∑ y ∈ rng 6, ∑ x ∈ rng N1, (termX p x y j * v (x + y) + termY p x y j * w (x + y))
      refine sum_congr rfl fun u hu => ?_
      --> u : ℕ;  hu : u ∈ rng 6
      --> ⊢ ∑ x ∈ rng (N1 + 5), ((if x < u then 0 else termX p (x - u) u j) * v x + (if x < u then 0 else termY p (x - u) u j) * w x) = ∑ x ∈ rng N1, (termX p x u j * v (x + u) + termY p x u j * w (x + u))
      have hu := Finset.mem_range.1 hu
      --> hu : u < 6
      rw [sum_add_distrib, sum_add_distrib,
        sum_shift u N1 _ (termX p · u j) v (fun n hn => by simp [termX, multX, hn.not_gt]) (by omega),
        sum_shift u N1 _ (termY p · u j) w (fun n hn => by simp [termY, multX, multY, hn.not_gt]) (by omega)]
    --> ⊢ ∑ j ∈ rng (P1 + 1), δ ^ j * ∑ n ∈ rng N1, ∑ u ∈ rng 6, (termX p n u j * v (n + u) + termY p n u j * w (n + u)) = δ ^ p * (1 - weight N1 * s 2 N1)
    rw [← C]
    --> ⊢ … = δ ^ p * ∑ n ∈ rng N1, weight n * w (n + 2)
    simp only [mul_sum]
    --> ⊢ ∑ x ∈ rng (P1 + 1), ∑ x_1 ∈ rng N1, ∑ i ∈ rng 6, δ ^ x * (termX p x_1 i x * v (x_1 + i) + termY p x_1 i x * w (x_1 + i)) = ∑ i ∈ rng N1, δ ^ p * (weight i * w (i + 2))
    rw [sum_comm]
    --> ⊢ ∑ y ∈ rng N1, ∑ x ∈ rng (P1 + 1), ∑ i ∈ rng 6, δ ^ x * (termX p y i x * v (y + i) + termY p y i x * w (y + i)) = …
    refine sum_congr rfl fun n hn => ?_
    --> n : ℕ;  hn : n ∈ rng N1
    --> ⊢ ∑ x ∈ rng (P1 + 1), ∑ i ∈ rng 6, δ ^ x * (termX p n i x * v (n + i) + termY p n i x * w (n + i)) = δ ^ p * (weight n * w (n + 2))
    rw [sum_comm]
    --> ⊢ ∑ y ∈ rng 6, ∑ x ∈ rng (P1 + 1), δ ^ x * (termX p n y x * v (n + y) + termY p n y x * w (n + y)) = δ ^ p * (weight n * w (n + 2))
    simp only [A]
    --> ⊢ ∑ x ∈ rng 6, ((∑ j ∈ rng (P1 + 1), multX p n j * δ ^ j) * (q g1 a1 b1 (e1 + δ) (g1 * (↑n + 1)) x * v (n + x) + dq g1 a1 b1 (e1 + δ) (g1 * (↑n + 1)) x * w (n + x)) + (∑ j ∈ rng (P1 + 1), multY p n j * δ ^ j) * (q g1 a1 b1 (e1 + δ) (g1 * (↑n + 1)) x * w (n + x)) + ∑ j ∈ rng (P1 + 1), (δ ^ j * if j = p ∧ x = 2 ∧ n < N1 then weight n else 0) * w (n + x)) = δ ^ p * (weight n * w (n + 2))
    rw [sum_add_distrib, sum_add_distrib, ← mul_sum, ← mul_sum, m.rel, m.log]
    --> ⊢ … * 0 + … * 0 + ∑ x ∈ rng 6, … = δ ^ p * (weight n * w (n + 2))
    simp [Finset.mem_range.1 hn, ite_and, hp, mul_assoc]
  by_contra! big
  --> big : new < |δ|  ⊢ False
  have δ0 := new0.trans big
  --> δ0 : 0 < |δ|
  have R : |δ ^ p * (1 - weight N1 * s 2 N1)| ≤
      |δ| ^ p * ∑ j ∈ rng (P1 + 1), (if j < p then 1 / new ^ (p - j) else old ^ (j - p)) * left1 p j := by
    rw [← B, mul_sum]
    --> ⊢ |∑ j ∈ rng (P1 + 1), δ ^ j * ∑ n ∈ rng (N1 + 5), ((∑ u ∈ rng 6, if n < u then 0 else termX p (n - u) u j) * v n + (∑ u ∈ rng 6, if n < u then 0 else termY p (n - u) u j) * w n)| ≤ ∑ i ∈ rng (P1 + 1), |δ| ^ p * ((if i < p then 1 / new ^ (p - i) else old ^ (i - p)) * left1 p i)
    refine abs_sum_le fun j _ => ?_
    --> j : ℕ;  x✝ : j < P1 + 1
    --> ⊢ |…| ≤ |δ| ^ p * ((if j < p then 1 / new ^ (p - j) else old ^ (j - p)) * left1 p j)
    have : |δ| ^ j ≤ |δ| ^ p * if j < p then 1 / new ^ (p - j) else old ^ (j - p) := by
      split_ifs with k
      --> k : j < p  ⊢ |δ| ^ j ≤ |δ| ^ p * (1 / new ^ (p - j))
      · rw [mul_one_div, le_div_iff₀ (by positivity), ← pow_mul_pow_sub _ k.le]; /-> ⊢ |δ| ^ j * new ^ (p - j) ≤ |δ| ^ j * |δ| ^ (p - j) -/ gcongr
      --> k : ¬j < p  ⊢ |δ| ^ j ≤ |δ| ^ p * old ^ (j - p)
      · rw [← pow_mul_pow_sub _ (not_lt.1 k)]; /-> ⊢ |δ| ^ p * |δ| ^ (j - p) ≤ |δ| ^ p * old ^ (j - p) -/ gcongr
    rw [abs_mul, abs_pow, ← mul_assoc]
    --> ⊢ |δ| ^ j * |…| ≤ (|δ| ^ p * if j < p then 1 / new ^ (p - j) else old ^ (j - p)) * left1 p j
    refine mul_le_mul this (abs_sum_le fun n hn => ?_) (abs_nonneg _) (le_trans (by positivity) this)
    --> n : ℕ;  hn : n < N1 + 5
    --> ⊢ |… + …| ≤ (|∑ u ∈ rng 6, if n < u then 0 else termX p (n - u) u j| + |∑ u ∈ rng 6, if n < u then 0 else termY p (n - u) u j|) * M1 n
    obtain ⟨a : |w n| ≤ M1 n, b : |v n| ≤ M1 n⟩ := (le n hn).1 0 (by simp)
    --> a : |w n| ≤ M1 n;  b : |v n| ≤ M1 n
    grw [abs_add_le, abs_mul, abs_mul, a, b, add_mul]
  rw [abs_mul, abs_pow] at R
  --> R : |δ| ^ p * |1 - weight N1 * s 2 N1| ≤ …
  have R := (le_abs_self _).trans (le_of_mul_le_mul_left R (by positivity))
  --> R : 1 - weight N1 * s 2 N1 ≤ ∑ j ∈ rng (P1 + 1), (if j < p then 1 / new ^ (p - j) else old ^ (j - p)) * left1 p j
  have T : weight N1 * s 2 N1 ≤ weight N1 * M1 N1 := mul_le_mul_of_nonneg_left
    ((le_abs_self _).trans ((le N1 (by omega)).2 2 (by simp))) (by unfold weight; /-> ⊢ 0 ≤ 1 / (g1 ^ N1 * ↑N1.factorial) -/ positivity)
  unfold narrowing at h
  --> h : ∑ j ∈ rng (P1 + 1), (if j < p then 1 / new ^ (p - j) else old ^ (j - p)) * left1 p j + weight N1 * M1 N1 < 1
  linarith

end

/-! ## The relations, one block at a time -/

section
open Finset Numerics
local notation "rng" => Finset.range

/-- A polynomial in the block's number and the energy. -/
def ev (F : ℕ → ℕ → ℝ) (i e : ℝ) : ℝ := ∑ j ∈ rng (deg + 1), (∑ k ∈ rng (half + 1), F j k * e ^ k) * i ^ j

def Deg (F : ℕ → ℕ → ℝ) (d : ℕ) : Prop := ∀ j k, d < j + 2 * k → F j k = 0

def shifted (a b : ℕ) (F : ℕ → ℕ → ℝ) (j k : ℕ) : ℝ := if j < a then 0 else if k < b then 0 else F (j - a) (k - b)

def Represents (F : ℕ → ℕ → ℝ) (d : ℕ) (i e x : ℝ) : Prop := Deg F d ∧ ev F i e = x

variable {F G : ℕ → ℕ → ℝ} {d D : ℕ} {i e x y : ℝ}

lemma deg_eq : deg = ell + 2 ∧ deg = 2 * half ∧ ell = 2 * pairs := by simp only [deg, ell, half, and_true]; /-> ⊢ 2 * (pairs + 1) = 2 * pairs + 2 -/ ring

lemma Represents.add (h : Represents F d i e x) (k : Represents G d i e y) :
    Represents (fun j k => F j k + G j k) d i e (x + y) :=
  ⟨fun a b z => by simp [h.1 a b z, k.1 a b z], by simp only [← h.2, ← k.2, ev, add_mul, sum_add_distrib]⟩

lemma Deg.term (h : Deg F d) (hD : D ≤ deg) (c : ℝ) (a b : ℕ) (le : d + a + 2 * b ≤ D) :
    Represents (fun j k => c * shifted a b F j k) D i e (c * (i ^ a * e ^ b * ev F i e)) := by
  have := deg_eq
  --> this : deg = ell + 2 ∧ deg = 2 * half ∧ ell = 2 * pairs
  refine ⟨fun j k z => ?_, ?_⟩
  --> j k : ℕ;  z : D < j + 2 * k  ⊢ (fun j k => c * shifted a b F j k) j k = 0
  · simp only [shifted]; /-> ⊢ (c * if j < a then 0 else if k < b then 0 else F (j - a) (k - b)) = 0 -/ split_ifs <;> first | exact mul_zero c | rw [h _ _ (by omega), mul_zero]
  --> ⊢ ev (fun j k => c * shifted a b F j k) i e = c * (i ^ a * e ^ b * ev F i e)
  have A j := sum_times b (half + 1) (F j) e (fun k _ => h j k (by omega)) (by omega)
  --> A : ∀ (j : ℕ), ∑ n ∈ rng (half + 1), (if n < b then 0 else F j (n - b)) * e ^ n = e ^ b * ∑ n ∈ rng (half + 1), F j n * e ^ n
  have B := sum_times a (deg + 1) (fun j => ∑ k ∈ rng (half + 1), F j k * e ^ k) i
    (fun j _ => sum_eq_zero fun k _ => by simp [h j k (by omega)]) (by omega)
  --> B : ∑ n ∈ rng (deg + 1), (if n < a then 0 else ∑ k ∈ rng (half + 1), F (n - a) k * e ^ k) * i ^ n = i ^ a * ∑ n ∈ rng (deg + 1), (∑ k ∈ rng (half + 1), F n k * e ^ k) * i ^ n
  rw [mul_right_comm, ev, ev, ← B, sum_mul, mul_sum]
  --> ⊢ ∑ j ∈ rng (deg + 1), (∑ k ∈ rng (half + 1), c * shifted a b F j k * e ^ k) * i ^ j = ∑ i_1 ∈ rng (deg + 1), c * ((if i_1 < a then 0 else ∑ k ∈ rng (half + 1), F (i_1 - a) k * e ^ k) * i ^ i_1 * e ^ b)
  refine sum_congr rfl fun j _ => ?_
  --> j : ℕ;  x✝ : j ∈ rng (deg + 1)
  --> ⊢ … = c * ((if j < a then 0 else ∑ k ∈ rng (half + 1), F (j - a) k * e ^ k) * i ^ j * e ^ b)
  simp only [shifted, mul_assoc c, ← mul_sum]
  --> ⊢ c * ((∑ i ∈ rng (half + 1), (if j < a then 0 else if i < b then 0 else F (j - a) (i - b)) * e ^ i) * i ^ j) = …
  split_ifs
  --> h✝ : j < a  ⊢ c * ((∑ x ∈ rng (half + 1), 0 * e ^ x) * i ^ j) = c * (0 * i ^ j * e ^ b)
  · simp
  --> h✝ : ¬j < a
  --> ⊢ c * ((∑ x ∈ rng (half + 1), (if x < b then 0 else F (j - a) (x - b)) * e ^ x) * i ^ j) = c * ((∑ k ∈ rng (half + 1), F (j - a) k * e ^ k) * i ^ j * e ^ b)
  · rw [A]; /-> ⊢ c * ((e ^ b * ∑ n ∈ rng (half + 1), F (j - a) n * e ^ n) * i ^ j) = … -/ ring

lemma Represents.clip (h : Represents F d i e x) (k : ∀ j k, G j k = if d < j + 2 * k then 0 else F j k) : ev G i e = x := by
  rw [← h.2]; congr 1; funext a b
  --> a b : ℕ  ⊢ G a b = F a b
  rw [k]; split_ifs with z
  --> z : d < a + 2 * b  ⊢ 0 = F a b
  exacts [(h.1 a b z).symm, rfl]

lemma ev_const {p : Prop} [Decidable p] (h : ∀ j k, F j k = if p ∧ j = 0 ∧ k = 0 then 1 else 0) :
    ev F i e = if p then 1 else 0 := by
  by_cases z : p <;> simp [ev, h, z, ite_and]

lemma deg_K (n c : ℕ) : Deg (K n c) (n - 2) := fun j k z => by rw [K, if_pos z]

lemma K_start {n : ℕ} (h : n < 5) (c : ℕ) : ev (K n c) i e = if n = c then 1 else 0 :=
  ev_const fun j k => by rw [K, if_pos h]; /-> ⊢ (if n - 2 < j + 2 * k then 0 else if n = c ∧ j = 0 ∧ k = 0 then 1 else 0) = if n = c ∧ j = 0 ∧ k = 0 then 1 else 0 -/ split_ifs <;> first | rfl | omega

lemma K_step {n : ℕ} (h : n < ell) (c : ℕ) : ev (K (n + 5) c) i e =
    ∑ u ∈ rng 5, q g2 a2 b2 e (g2 * (ell * i + n + 1)) u * ev (K (n + u) c) i e := by
  have := deg_eq
  --> this : deg = ell + 2 ∧ deg = 2 * half ∧ ell = 2 * pairs
  have T (u : ℕ) := (deg_K (n + u) c).term (D := n + 3) (i := i) (e := e) (by omega)
  --> T : ∀ (u : ℕ) (c_1 : ℝ) (a b : ℕ), n + u - 2 + a + 2 * b ≤ n + 3 → Represents (fun j k => c_1 * shifted a b (K (n + u) c) j k) (n + 3) i e (c_1 * (i ^ a * e ^ b * ev (K (n + u) c) i e))
  have R := (T 0 (q0 n 0) 0 0 (by omega)).add (T 1 (q0 n 1) 0 0 (by omega)) |>.add (T 2 (q0 n 2) 0 0 (by omega))
    |>.add (T 3 (q0 n 3) 0 0 (by omega)) |>.add (T 4 (q0 n 4) 0 0 (by omega)) |>.add (T 0 (q1 n 0) 1 0 (by omega))
    |>.add (T 1 (q1 n 1) 1 0 (by omega)) |>.add (T 2 (q1 n 2) 1 0 (by omega)) |>.add (T 4 (q1 n 4) 1 0 (by omega))
    |>.add (T 0 (q2 n 0) 2 0 (by omega)) |>.add (T 1 (q2 n 1) 2 0 (by omega)) |>.add (T 0 (q2 n 2) 3 0 (by omega))
    |>.add (T 3 1 0 1 (by omega)) |>.add (T 2 (q2 n 3) 0 1 (by omega)) |>.add (T 2 (q2 n 4) 1 1 (by omega))
  refine (R.clip fun j k => ?_).trans ?_
  --> j k : ℕ  ⊢ (long)
  · rw [K, if_neg (show ¬n + 5 < 5 by omega)]
    simp only [Nat.add_one_sub_one, Nat.reduceSubDiff, Nat.add_sub_cancel, shifted, Nat.not_lt_zero, if_false, Nat.sub_zero, add_zero]
    split_ifs <;> ring
  · simp [sum_range_succ, q0, q1, q2, q, dq, stride]; ring

lemma linear_rep (h : Represents F d i e x) (k : Deg G d) (hd : d + 1 ≤ deg) (n : ℕ) :
    Represents (fun j k => linear n j (G j k - F j k) (G (j - 1) k - F (j - 1) k)) (d + 1) i e
      (g2 * (ell * i + n + 1) * (x - ev G i e)) := by
  have R := (k.term (i := i) (e := e) hd (q2 n 3) 0 0 (by omega)).add (k.term hd (q2 n 4) 1 0 (by omega))
    |>.add (h.1.term hd (-q2 n 3) 0 0 (by omega)) |>.add (h.1.term hd (-q2 n 4) 1 0 (by omega))
  --> R : Represents (fun j k => q2 n 3 * shifted 0 0 G j k + q2 n 4 * shifted 1 0 G j k + -q2 n 3 * shifted 0 0 F j k + -q2 n 4 * shifted 1 0 F j k) (d + 1) i e (q2 n 3 * (i ^ 0 * e ^ 0 * ev G i e) + q2 n 4 * (i ^ 1 * e ^ 0 * ev G i e) + -q2 n 3 * (i ^ 0 * e ^ 0 * ev F i e) + -q2 n 4 * (i ^ 1 * e ^ 0 * ev F i e))
  convert R using 1
  --> ⊢ … = fun j k => q2 n 3 * shifted 0 0 G j k + q2 n 4 * shifted 1 0 G j k + -q2 n 3 * shifted 0 0 F j k + -q2 n 4 * shifted 1 0 F j k
  · funext j k
    --> j k : ℕ
    --> ⊢ linear n j (G j k - F j k) (G (j - 1) k - F (j - 1) k) = q2 n 3 * shifted 0 0 G j k + q2 n 4 * shifted 1 0 G j k + -q2 n 3 * shifted 0 0 F j k + -q2 n 4 * shifted 1 0 F j k
    simp only [linear, shifted, Nat.not_lt_zero, if_false, Nat.sub_zero]
    --> ⊢ (q2 n 3 * (G j k - F j k) + if j < 1 then 0 else q2 n 4 * (G (j - 1) k - F (j - 1) k)) = (q2 n 3 * G j k + q2 n 4 * if j < 1 then 0 else G (j - 1) k) + -q2 n 3 * F j k + -q2 n 4 * if j < 1 then 0 else F (j - 1) k
    split_ifs <;> ring
  --> ⊢ g2 * (↑ell * i + ↑n + 1) * (x - ev G i e) = q2 n 3 * (i ^ 0 * e ^ 0 * ev G i e) + q2 n 4 * (i ^ 1 * e ^ 0 * ev G i e) + -q2 n 3 * (i ^ 0 * e ^ 0 * ev F i e) + -q2 n 4 * (i ^ 1 * e ^ 0 * ev F i e)
  · simp [q2, h.2, stride]; /-> ⊢ … = -(g2 * (↑n + 1) * ev G i e) + -(g2 * ↑ell * (i * ev G i e)) + g2 * (↑n + 1) * x + g2 * ↑ell * (i * x) -/ ring

lemma deg_feed (n c : ℕ) : Deg (feed n c) (n + 2) := fun j k z => by
  --> ⊢ feed n c j k = 0
  simp [feed, deg_K (n + 2) _ j k (by omega), deg_K (n + 4) _ j k (by omega)]

lemma S_start (c : ℕ) : ev (S 0 c) i e = if c = 10 then 1 else 0 :=
  ev_const fun j k => by rw [S, if_pos rfl]; /-> ⊢ (if 2 * 0 + 2 < j + 2 * k then 0 else if c = 10 ∧ j = 0 ∧ k = 0 then 1 else 0) = if c = 10 ∧ j = 0 ∧ k = 0 then 1 else 0 -/ split_ifs <;> first | rfl | omega

lemma S_step {n : ℕ} (h : n < pairs) (c : ℕ) : ev (S (n + 1) c) i e = g2 * (ell * i + (2 * n + 1 : ℕ) + 1) *
    (g2 * (ell * i + (2 * n : ℕ) + 1) * (ev (S n c) i e - ev (feed (2 * n) c) i e) - ev (feed (2 * n + 1) c) i e) := by
  have := deg_eq
  --> this : deg = ell + 2 ∧ deg = 2 * half ∧ ell = 2 * pairs
  have A : Represents (S n c) (2 * n + 2) i e _ := ⟨fun j k z => by rw [S, if_pos z], rfl⟩
  --> A : Represents (S n c) (2 * n + 2) i e (ev (S n c) i e)
  refine (linear_rep (linear_rep A (deg_feed (2 * n) c) (by omega) (2 * n)) (deg_feed (2 * n + 1) c) (by omega) (2 * n + 1)).clip
    fun j k => ?_
  --> j k : ℕ
  --> ⊢ S (n + 1) c j k = if 2 * n + 2 + 1 + 1 < j + 2 * k then 0 else linear (2 * n + 1) j (feed (2 * n + 1) c j k - linear (2 * n) j (feed (2 * n) c j k - S n c j k) (feed (2 * n) c (j - 1) k - S n c (j - 1) k)) (feed (2 * n + 1) c (j - 1) k - linear (2 * n) (j - 1) (feed (2 * n) c (j - 1) k - S n c (j - 1) k) (feed (2 * n) c (j - 1 - 1) k - S n c (j - 1 - 1) k))
  rw [S, if_neg n.succ_ne_zero, twice, Nat.add_sub_cancel]
  --> ⊢ (if 2 * (n + 1) + 2 < j + 2 * k then 0 else …) = if 2 * n + 2 + 1 + 1 < j + 2 * k then 0 else linear (2 * n + 1) j (feed (2 * n + 1) c j k - linear (2 * n) j (feed (2 * n) c j k - S n c j k) (feed (2 * n) c (j - 1) k - S n c (j - 1) k)) (feed (2 * n + 1) c (j - 1) k - linear (2 * n) (j - 1) (feed (2 * n) c (j - 1) k - S n c (j - 1) k) (feed (2 * n) c (j - 1 - 1) k - S n c (j - 1 - 1) k))
  rfl

def diffed (F : ℕ → ℕ → ℝ) (j k : ℕ) : ℝ := if j < deg then (j + 1) * F (j + 1) k else 0

lemma ev_deriv (F : ℕ → ℕ → ℝ) (i e : ℝ) : HasDerivAt (fun i => ev F i e) (ev (diffed F) i e) i := by
  refine (HasDerivAt.fun_sum fun j _ => (hasDerivAt_pow j i).const_mul _).congr_deriv ?_
  --> ⊢ ∑ i_1 ∈ rng (deg + 1), (∑ k ∈ rng (half + 1), F i_1 k * e ^ k) * (↑i_1 * i ^ (i_1 - 1)) = ev (diffed F) i e
  rw [ev, sum_range_succ', sum_range_succ _ deg]
  --> ⊢ ∑ k ∈ rng deg, (∑ k_1 ∈ rng (half + 1), F (k + 1) k_1 * e ^ k_1) * (↑(k + 1) * i ^ (k + 1 - 1)) + (∑ k ∈ rng (half + 1), F 0 k * e ^ k) * (↑0 * i ^ (0 - 1)) = ∑ x ∈ rng deg, (∑ k ∈ rng (half + 1), diffed F x k * e ^ k) * i ^ x + (∑ k ∈ rng (half + 1), diffed F deg k * e ^ k) * i ^ deg
  congr 1
  --> ⊢ ∑ k ∈ rng deg, (∑ k_1 ∈ rng (half + 1), F (k + 1) k_1 * e ^ k_1) * (↑(k + 1) * i ^ (k + 1 - 1)) = ∑ x ∈ rng deg, (∑ k ∈ rng (half + 1), diffed F x k * e ^ k) * i ^ x
  · refine sum_congr rfl fun j hj => ?_
    --> j : ℕ;  hj : j ∈ rng deg
    --> ⊢ (∑ k ∈ rng (half + 1), F (j + 1) k * e ^ k) * (↑(j + 1) * i ^ (j + 1 - 1)) = (∑ k ∈ rng (half + 1), diffed F j k * e ^ k) * i ^ j
    simp only [diffed, if_pos (Finset.mem_range.1 hj), sum_mul]
    --> ⊢ ∑ i_1 ∈ rng (half + 1), F (j + 1) i_1 * e ^ i_1 * (↑(j + 1) * i ^ (j + 1 - 1)) = ∑ i_1 ∈ rng (half + 1), (↑j + 1) * F (j + 1) i_1 * e ^ i_1 * i ^ j
    exact sum_congr rfl fun k _ => by simp; /-> k : ℕ;  x✝ : k ∈ rng (half + 1)  ⊢ F (j + 1) k * e ^ k * ((↑j + 1) * i ^ j) = (↑j + 1) * F (j + 1) k * e ^ k * i ^ j -/ ring
  --> ⊢ (∑ k ∈ rng (half + 1), F 0 k * e ^ k) * (↑0 * i ^ (0 - 1)) = (∑ k ∈ rng (half + 1), diffed F deg k * e ^ k) * i ^ deg
  · simp [diffed]

lemma q_deriv (n u : ℕ) (i e : ℝ) : HasDerivAt (fun i => q g2 a2 b2 e (g2 * (ell * i + n + 1)) u)
    (ell * dq g2 a2 b2 e (g2 * (ell * i + n + 1)) u) i := by
  unfold q
  split_ifs <;> differentiate <;> simp [dq, *] <;> ring

/-- The moments on which block `i` acts. -/
def window (w v : ℕ → ℝ) (s : ℕ → ℕ → ℝ) (i b : ℕ) : ℝ :=
  if b < 5 then w (ell * i + b) else if b < 7 then s (2 * (b - 4)) (ell * i) else ell * v (ell * i + (b - 7))

lemma transfer_w {M : ℝ} {w v s} (m : Moments g2 a2 b2 t2 e M w v s) (i : ℕ) (n : ℕ) (hn : n < ell + 5) :
    w (ell * i + n) = ∑ c ∈ rng 5, ev (K n c) i e * w (ell * i + c) := by
  induction n using Nat.strong_induction_on with | _ n ih => ?_
  --> ih : ∀ m < n, m < ell + 5 → w (ell * i + m) = ∑ c ∈ rng 5, ev (K m c) (↑i) e * w (ell * i + c)
  rcases lt_or_ge n 5 with h | h
  --> h : n < 5
  · simp [K_start h, h]
  --> h : 5 ≤ n
  obtain ⟨n, rfl⟩ := Nat.exists_eq_add_of_le' h
  --> ih : ∀ m < n + 5, m < ell + 5 → w (ell * i + m) = ∑ c ∈ rng 5, ev (K m c) (↑i) e * w (ell * i + c)
  --> hn : n + 5 < ell + 5;  h : 5 ≤ n + 5
  --> ⊢ w (ell * i + (n + 5)) = ∑ c ∈ rng 5, ev (K (n + 5) c) (↑i) e * w (ell * i + c)
  have r := m.rel (ell * i + n)
  --> r : ∑ u ∈ rng 6, q g2 a2 b2 e (g2 * (↑(ell * i + n) + 1)) u * w (ell * i + n + u) = 0
  rw [sum_range_succ, sum_congr rfl fun u hu => by
    --> r : ∑ x ∈ rng 5, q g2 a2 b2 e (g2 * (↑(ell * i + n) + 1)) x * w (ell * i + n + x) + q g2 a2 b2 e (g2 * (↑(ell * i + n) + 1)) 5 * w (ell * i + n + 5) = 0
    --> u : ℕ;  hu : u ∈ rng 5  ⊢ q g2 a2 b2 e (g2 * (↑(ell * i + n) + 1)) u * w (ell * i + n + u) = ?m.124 u
    rw [add_assoc (ell * i), ih (n + u) (by simpa using hu) (by simp at hu; omega)], show q g2 a2 b2 e _ 5 = -1 by simp [q]] at r
  --> r : ∑ u ∈ rng 5, … * ∑ c ∈ rng 5, ev (K (n + u) c) (↑i) e * w (ell * i + c) + -1 * w (ell * i + n + 5) = 0
  simp only [K_step (show n < ell by omega), sum_range_succ, sum_range_zero, ← add_assoc, Nat.cast_add, Nat.cast_mul] at r ⊢
  linear_combination -r

lemma transfer_v {M : ℝ} {w v s} (m : Moments g2 a2 b2 t2 e M w v s) (i : ℕ) (n : ℕ) (hn : n < ell + 5) :
    ell * v (ell * i + n) =
    ∑ c ∈ rng 5, (ev (diffed (K n c)) i e * w (ell * i + c) + ev (K n c) i e * (ell * v (ell * i + c))) := by
  induction n using Nat.strong_induction_on with | _ n ih => ?_
  --> ih : ∀ m < n, m < ell + 5 → ↑ell * v (ell * i + m) = ∑ c ∈ rng 5, (ev (diffed (K m c)) (↑i) e * w (ell * i + c) + ev (K m c) (↑i) e * (↑ell * v (ell * i + c)))
  rcases lt_or_ge n 5 with h | h
  --> h : n < 5
  · have z c : ev (diffed (K n c)) i e = 0 := (ev_deriv _ _ _).unique (by simp only [K_start h]; /-> c : ℕ  ⊢ HasDerivAt (fun i => if n = c then 1 else 0) 0 ↑i -/ exact hasDerivAt_const _ _)
    simp [K_start h, h, z]
  --> h : 5 ≤ n
  obtain ⟨n, rfl⟩ := Nat.exists_eq_add_of_le' h
  --> ih : ∀ m < n + 5, …;  hn : n + 5 < ell + 5;  h : 5 ≤ n + 5
  --> ⊢ ↑ell * v (ell * i + (n + 5)) = ∑ c ∈ rng 5, (ev (diffed (K (n + 5) c)) (↑i) e * w (ell * i + c) + ev (K (n + 5) c) (↑i) e * (↑ell * v (ell * i + c)))
  have d c := (ev_deriv (K (n + 5) c) i e).unique ((HasDerivAt.fun_sum (u := rng 5) fun u _ =>
    (q_deriv n u i e).fun_mul (ev_deriv (K (n + u) c) i e)).congr_of_eventuallyEq (.of_forall fun _ => K_step (by omega) c))
  --> d : ∀ (c : ℕ), ev (diffed (K (n + 5) c)) (↑i) e = ∑ i_1 ∈ rng 5, (↑ell * dq g2 a2 b2 e (g2 * (↑ell * ↑i + ↑n + 1)) i_1 * ev (K (n + i_1) c) (↑i) e + q g2 a2 b2 e (g2 * (↑ell * ↑i + ↑n + 1)) i_1 * ev (diffed (K (n + i_1) c)) (↑i) e)
  have r := congrArg ((ell : ℝ) * ·) (m.log (ell * i + n))
  --> r : ↑ell * ∑ u ∈ rng 6, (q g2 a2 b2 e (g2 * (↑(ell * i + n) + 1)) u * v (ell * i + n + u) + dq g2 a2 b2 e (g2 * (↑(ell * i + n) + 1)) u * w (ell * i + n + u)) = ↑ell * 0
  simp only [mul_sum] at r
  --> r : ∑ i_1 ∈ rng 6, ↑ell * (q g2 a2 b2 e (g2 * (↑(ell * i + n) + 1)) i_1 * v (ell * i + n + i_1) + dq g2 a2 b2 e (g2 * (↑(ell * i + n) + 1)) i_1 * w (ell * i + n + i_1)) = ↑ell * 0
  rw [sum_range_succ, sum_congr rfl fun u hu => by
    --> r : ∑ x ∈ rng 5, ↑ell * (q g2 a2 b2 e (g2 * (↑(ell * i + n) + 1)) x * v (ell * i + n + x) + dq g2 a2 b2 e (g2 * (↑(ell * i + n) + 1)) x * w (ell * i + n + x)) + ↑ell * (q g2 a2 b2 e (g2 * (↑(ell * i + n) + 1)) 5 * v (ell * i + n + 5) + dq g2 a2 b2 e (g2 * (↑(ell * i + n) + 1)) 5 * w (ell * i + n + 5)) = ↑ell * 0
    --> u : ℕ;  hu : u ∈ rng 5
    --> ⊢ ↑ell * (q g2 a2 b2 e (g2 * (↑(ell * i + n) + 1)) u * v (ell * i + n + u) + dq g2 a2 b2 e (g2 * (↑(ell * i + n) + 1)) u * w (ell * i + n + u)) = ?m.264 u
    rw [add_assoc (ell * i), mul_add, mul_left_comm, ih (n + u) (by simpa using hu) (by simp at hu; /-> hu : u < 5  ⊢ n + u < ell + 5 -/ omega),
      transfer_w m i (n + u) (by simp at hu; omega)], show q g2 a2 b2 e _ 5 = -1 by simp [q], show dq g2 a2 b2 e _ 5 = 0 by simp [dq]] at r
  --> r : ∑ u ∈ rng 5, (q g2 a2 b2 e (g2 * (↑(ell * i + n) + 1)) u * ∑ c ∈ rng 5, (ev (diffed (K (n + u) c)) (↑i) e * w (ell * i + c) + ev (K (n + u) c) (↑i) e * (↑ell * v (ell * i + c))) + ↑ell * (dq g2 a2 b2 e (g2 * (↑(ell * i + n) + 1)) u * ∑ c ∈ rng 5, ev (K (n + u) c) (↑i) e * w (ell * i + c))) + ↑ell * (-1 * v (ell * i + n + 5) + 0 * w (ell * i + n + 5)) = ↑ell * 0
  simp only [K_step (show n < ell by omega), d, sum_range_succ, sum_range_zero, ← add_assoc, Nat.cast_add, Nat.cast_mul] at r ⊢
  linear_combination -r

lemma transfer_s {M : ℝ} {w v s} (m : Moments g2 a2 b2 t2 e M w v s) (i : ℕ) (k : ℕ) (hk : k < 2) (n : ℕ) (hn : n ≤ pairs) :
    s (2 * (k + 1)) (ell * i + 2 * n) =
    ∑ c ∈ rng 5, ev (S n (5 * k + c)) i e * w (ell * i + c) + ev (S n 10) i e * s (2 * (k + 1)) (ell * i) := by
  have := deg_eq
  --> this : deg = ell + 2 ∧ deg = 2 * half ∧ ell = 2 * pairs
  induction n with
  --> hn : 0 ≤ pairs
  --> ⊢ s (2 * (k + 1)) (ell * i + 2 * 0) = ∑ c ∈ rng 5, ev (S 0 (5 * k + c)) (↑i) e * w (ell * i + c) + ev (S 0 10) (↑i) e * s (2 * (k + 1)) (ell * i)
  | zero => rw [sum_eq_zero fun c hc => by rw [S_start, if_neg (by simp at hc; omega), zero_mul]]; /-> ⊢ s (2 * (k + 1)) (ell * i + 2 * 0) = 0 + ev (S 0 10) (↑i) e * s (2 * (k + 1)) (ell * i) -/ simp [S_start]
  | succ n ih =>
    --> ih : n ≤ pairs → s (2 * (k + 1)) (ell * i + 2 * n) = ∑ c ∈ rng 5, ev (S n (5 * k + c)) (↑i) e * w (ell * i + c) + ev (S n 10) (↑i) e * s (2 * (k + 1)) (ell * i)
    --> hn : n + 1 ≤ pairs
    --> ⊢ s (2 * (k + 1)) (ell * i + 2 * (n + 1)) = ∑ c ∈ rng 5, ev (S (n + 1) (5 * k + c)) (↑i) e * w (ell * i + c) + ev (S (n + 1) 10) (↑i) e * s (2 * (k + 1)) (ell * i)
    have f n (hn : n < ell) : w (ell * i + n + 2 * (k + 1)) = ∑ c ∈ rng 5, ev (feed n (5 * k + c)) i e * w (ell * i + c) := by
      rw [add_assoc, transfer_w m i _ (by omega)]
      --> ⊢ ∑ c ∈ rng 5, ev (K (n + 2 * (k + 1)) c) (↑i) e * w (ell * i + c) = …
      refine sum_congr rfl fun c hc => ?_
      --> c : ℕ;  hc : c ∈ rng 5
      --> ⊢ ev (K (n + 2 * (k + 1)) c) (↑i) e * w (ell * i + c) = ev (feed n (5 * k + c)) (↑i) e * w (ell * i + c)
      have hc := Finset.mem_range.1 hc
      --> hc : c < 5
      congr 2; funext j l
      --> j l : ℕ  ⊢ K (n + 2 * (k + 1)) c j l = feed n (5 * k + c) j l
      interval_cases k <;> interval_cases c <;> simp [feed]
    have z n : ev (feed n 10) i e = 0 := by simp [ev, feed]
    rw [show ell * i + 2 * (n + 1) = ell * i + (2 * n + 1) + 1 by ring, m.sum, f _ (by omega), ← add_assoc, m.sum,
      f _ (by omega), ih (by omega)]
    --> ⊢ g2 * (↑(ell * i + 2 * n + 1) + 1) * (g2 * (↑(ell * i + 2 * n) + 1) * (∑ c ∈ rng 5, ev (S n (5 * k + c)) (↑i) e * w (ell * i + c) + ev (S n 10) (↑i) e * s (2 * (k + 1)) (ell * i) - ∑ c ∈ rng 5, ev (feed (2 * n) (5 * k + c)) (↑i) e * w (ell * i + c)) - ∑ c ∈ rng 5, ev (feed (2 * n + 1) (5 * k + c)) (↑i) e * w (ell * i + c)) = …
    simp only [S_step hn, z, sum_range_succ, sum_range_zero]
    push_cast; ring

lemma C_table {a b : ℕ} (ha : a < 12) (hb : b < 12) : C (entry a b) =
    if b < 5 then (if a < 5 then K (ell + a) b else if a < 7 then S pairs (5 * (a - 5) + b) else diffed (K (ell + (a - 7)) b))
    else if b < 7 then (if a = b then S pairs 10 else 0) else if a < 7 then 0 else K (ell + (a - 7)) (b - 7) := by
  have A a b (ha : a < 7) (hb : b < 7) j k : C (7 * a + b) j k = C7 a b j k := by
    rw [C, if_pos (by omega), show (7 * a + b) / 7 = a by omega, show (7 * a + b) % 7 = b by omega]
  funext j k
  --> j k : ℕ  ⊢ C (entry a b) j k = (if b < 5 then … else …) j k
  unfold entry
  --> ⊢ C (if b < 7 then 7 * a + b else if a < 7 then 5 else 7 * (a - 7) + (b - 7)) j k = …
  by_cases h : b < 7 <;> by_cases l : a < 7 <;> simp only [h, l, if_true, if_false]
  --> h : b < 7;  l : a < 7
  --> ⊢ C (7 * a + b) j k = (if b < 5 then if a < 5 then K (ell + a) b else S pairs (5 * (a - 5) + b) else if a = b then S pairs 10 else 0) j k
  · rw [A a b l h, C7]; /-> ⊢ (if b < 5 then if a < 5 then K (ell + a) b j k else S pairs (5 * (a - 5) + b) j k else if a = b then S pairs 10 j k else 0) = … -/ split_ifs <;> rfl
  --> h : b < 7;  l : ¬a < 7
  --> ⊢ C (7 * a + b) j k = (if b < 5 then if a < 5 then K (ell + a) b else diffed (K (ell + (a - 7)) b) else if a = b then S pairs 10 else 0) j k
  · rw [C, if_neg (by omega), show (7 * a + b - 49) / 7 = a - 7 by omega, show (7 * a + b - 49) % 7 = b by omega, C7]
    --> ⊢ (if j < deg then (↑j + 1) * if b < 5 then if a - 7 < 5 then K (ell + (a - 7)) b (j + 1) k else S pairs (5 * (a - 7 - 5) + b) (j + 1) k else if a - 7 = b then S pairs 10 (j + 1) k else 0 else 0) = …
    split_ifs <;> first | omega | simp [diffed, *]
  --> h : ¬b < 7;  l : a < 7
  --> ⊢ C 5 j k = (if b < 5 then if a < 5 then K (ell + a) b else S pairs (5 * (a - 5) + b) else 0) j k
  · simp [C, C7, show ¬b < 5 by omega]
  --> h : ¬b < 7;  l : ¬a < 7
  --> ⊢ C (7 * (a - 7) + (b - 7)) j k = (if b < 5 then if a < 5 then K (ell + a) b else diffed (K (ell + (a - 7)) b) else K (ell + (a - 7)) (b - 7)) j k
  · rw [A _ _ (by omega) (by omega), C7]; /-> ⊢ (if b - 7 < 5 then if a - 7 < 5 then K (ell + (a - 7)) (b - 7) j k else S pairs (5 * (a - 7 - 5) + (b - 7)) j k else if a - 7 = b - 7 then S pairs 10 j k else 0) = … -/ split_ifs <;> first | omega | rfl

theorem transfer {M : ℝ} {w v s} (m : Moments g2 a2 b2 t2 e M w v s) (i a : ℕ) (ha : a < 12) :
    window w v s (i + 1) a = ∑ b ∈ rng 12, ev (C (entry a b)) i e * window w v s i b := by
  have zero : ev 0 i e = 0 := by simp [ev]
  rw [sum_congr rfl fun b hb => by rw [C_table ha (Finset.mem_range.1 hb)], window, mul_add, mul_one]
  --> ⊢ (if a < 5 then w (ell * i + ell + a) else if a < 7 then s (2 * (a - 4)) (ell * i + ell) else ↑ell * v (ell * i + ell + (a - 7))) = ∑ b ∈ rng 12, ev (if b < 5 then if a < 5 then K (ell + a) b else if a < 7 then S pairs (5 * (a - 5) + b) else diffed (K (ell + (a - 7)) b) else if b < 7 then if a = b then S pairs 10 else 0 else if a < 7 then 0 else K (ell + (a - 7)) (b - 7)) (↑i) e * window w v s i b
  by_cases h : a < 5
  --> h : a < 5
  · rw [if_pos h, add_assoc, transfer_w m i _ (by omega)]
    --> ⊢ ∑ c ∈ rng 5, ev (K (ell + a) c) (↑i) e * w (ell * i + c) = …
    simp [sum_range_succ, window, zero, h, show a < 7 by omega, show a ≠ 5 by omega, show a ≠ 6 by omega]
  --> h : ¬a < 5
  by_cases k : a < 7
  --> k : a < 7
  · have := transfer_s m i (a - 5) (by omega) pairs le_rfl
    --> this : s (2 * (a - 5 + 1)) (ell * i + 2 * pairs) = ∑ c ∈ rng 5, ev (S pairs (5 * (a - 5) + c)) (↑i) e * w (ell * i + c) + ev (S pairs 10) (↑i) e * s (2 * (a - 5 + 1)) (ell * i)
    rw [← deg_eq.2.2, show a - 5 + 1 = a - 4 by omega] at this
    --> this : s (2 * (a - 4)) (ell * i + ell) = … + ev (S pairs 10) (↑i) e * s (2 * (a - 4)) (ell * i)
    rw [if_neg h, if_pos k, this]
    --> ⊢ ∑ c ∈ rng 5, ev (S pairs (5 * (a - 5) + c)) (↑i) e * w (ell * i + c) + ev (S pairs 10) (↑i) e * s (2 * (a - 4)) (ell * i) = …
    interval_cases a <;> simp [sum_range_succ, window, zero]
  --> k : ¬a < 7
  · rw [if_neg h, if_neg k, add_assoc, transfer_v m i _ (by omega)]
    --> ⊢ ∑ c ∈ rng 5, (ev (diffed (K (ell + (a - 7)) c)) (↑i) e * w (ell * i + c) + ev (K (ell + (a - 7)) c) (↑i) e * (↑ell * v (ell * i + c))) = …
    simp [sum_range_succ, window, zero, h, k, show a ≠ 5 by omega, show a ≠ 6 by omega]
    ring

end

/-! ## Long numbers, in pieces -/

section
open Finset Numerics
local notation "rng" => Finset.range

lemma beta_pos (B : 1 ≤ base) (m : ℕ) : 0 < beta m := by unfold beta; /-> ⊢ 0 < (1 / base) ^ m -/ positivity

lemma beta_add (m n : ℕ) : beta (m + n) = beta m * beta n := pow_add _ _ _

lemma beta_le (B : 1 ≤ base) {m n : ℕ} (h : m ≤ n) : beta n ≤ beta m :=
  pow_le_pow_of_le_one (by positivity) (div_le_one_of_le₀ B (by positivity)) h

/-- The first pieces of `y` approximate `t`. -/
def Approx (t : ℝ) (y : ℕ → ℝ) (Y : ℝ) (c : ℕ) : Prop := ∀ n ≤ c, |t - ∑ m ∈ rng n, y m * beta m| ≤ Y * beta n

lemma approx_self (B : 1 ≤ base) (y : ℕ → ℝ) (c : ℕ) : Approx (∑ m ∈ rng c, y m * beta m) y (∑ m ∈ rng c, |y m|) c := by
  intro n h
  --> n : ℕ;  h : n ≤ c
  --> ⊢ |∑ m ∈ rng c, y m * beta m - ∑ m ∈ rng n, y m * beta m| ≤ (∑ m ∈ rng c, |y m|) * beta n
  obtain ⟨k, rfl⟩ := Nat.exists_eq_add_of_le h
  --> k : ℕ;  h : n ≤ n + k
  --> ⊢ |∑ m ∈ rng (n + k), y m * beta m - ∑ m ∈ rng n, y m * beta m| ≤ (∑ m ∈ rng (n + k), |y m|) * beta n
  have := beta_pos B n
  --> this : 0 < beta n
  rw [sum_range_add, sum_range_add, add_sub_cancel_left, add_mul]
  --> ⊢ |∑ x ∈ rng k, y (n + x) * beta (n + x)| ≤ (∑ x ∈ rng n, |y x|) * beta n + (∑ x ∈ rng k, |y (n + x)|) * beta n
  refine le_add_of_nonneg_of_le (by positivity) ?_
  --> ⊢ |∑ x ∈ rng k, y (n + x) * beta (n + x)| ≤ (∑ x ∈ rng k, |y (n + x)|) * beta n
  rw [sum_mul]
  --> ⊢ |∑ x ∈ rng k, y (n + x) * beta (n + x)| ≤ ∑ i ∈ rng k, |y (n + i)| * beta n
  refine abs_sum_le fun j _ => ?_
  --> j : ℕ;  x✝ : j < k  ⊢ |y (n + j) * beta (n + j)| ≤ |y (n + j)| * beta n
  rw [abs_mul, abs_of_pos (beta_pos B _)]
  --> ⊢ |y (n + j)| * beta (n + j) ≤ |y (n + j)| * beta n
  exact mul_le_mul_of_nonneg_left (beta_le B (by omega)) (abs_nonneg _)

lemma Approx.mul (B : 1 ≤ base) {t Y : ℝ} {y : ℕ → ℝ} {c L : ℕ} (h : Approx t y Y c) (x : ℕ → ℝ) (hc : c ≤ L) :
    |(∑ j ∈ rng L, x j * beta j) * t - ∑ m ∈ rng c, (∑ j ∈ rng (m + 1), x j * y (m - j)) * beta m| ≤
      Y * ∑ j ∈ rng L, |x j| * beta j * beta (c - j) := by
  have : ∑ m ∈ rng c, (∑ j ∈ rng (m + 1), x j * y (m - j)) * beta m =
      ∑ j ∈ rng L, ∑ m ∈ rng (c - j), x j * beta j * (y m * beta m) := by
    rw [← sum_subset (range_subset_range.2 hc) fun j _ hj => by simp [show c - j = 0 by simp at hj; /-> j : ℕ;  x✝ : j ∈ rng L;  hj : c ≤ j -/ omega],
      ← sum_range_diag_flip]
    --> ⊢ … = ∑ m ∈ rng c, ∑ k ∈ rng (m + 1), x k * beta k * (y (m - k) * beta (m - k))
    refine sum_congr rfl fun m _ => (sum_mul _ _ _).trans (sum_congr rfl fun j hj => ?_)
    --> m : ℕ;  x✝ : m ∈ rng c;  j : ℕ;  hj : j ∈ rng (m + 1)
    --> ⊢ x j * y (m - j) * beta m = x j * beta j * (y (m - j) * beta (m - j))
    rw [mul_mul_mul_comm, ← beta_add, Nat.add_sub_cancel' (mem_range_succ_iff.1 hj)]
  rw [this, sum_mul, ← sum_sub_distrib, mul_sum]
  --> ⊢ |∑ x_1 ∈ rng L, (x x_1 * beta x_1 * t - ∑ m ∈ rng (c - x_1), x x_1 * beta x_1 * (y m * beta m))| ≤ ∑ i ∈ rng L, Y * (|x i| * beta i * beta (c - i))
  refine abs_sum_le fun j _ => ?_
  --> j : ℕ;  x✝ : j < L
  --> ⊢ |x j * beta j * t - ∑ m ∈ rng (c - j), x j * beta j * (y m * beta m)| ≤ Y * (|x j| * beta j * beta (c - j))
  have := beta_pos B j
  --> this : 0 < beta j
  rw [← mul_sum, ← mul_sub, abs_mul, abs_mul, abs_of_pos this, mul_left_comm]
  --> ⊢ |x j| * beta j * |t - ∑ i ∈ rng (c - j), y i * beta i| ≤ |x j| * beta j * (Y * beta (c - j))
  exact mul_le_mul_of_nonneg_left (h _ (Nat.sub_le _ _)) (by positivity)

lemma power_error (B : 1 ≤ base) (k : ℕ) : |e2 ^ k - ∑ m ∈ rng (W + 2), power k m * beta m| ≤ powererror k := by
  induction k with
  --> ⊢ |e2 ^ 0 - ∑ m ∈ rng (W + 2), power 0 m * beta m| ≤ powererror 0
  | zero => rw [powererror]; /-> ⊢ … ≤ if 0 = 0 then 0 else powererror (0 - 1) * |e2| + powerstep (0 - 1) -/ simp [power, beta]
  | succ k ih =>
    --> ih : |e2 ^ k - ∑ m ∈ rng (W + 2), power k m * beta m| ≤ powererror k
    --> ⊢ |e2 ^ (k + 1) - ∑ m ∈ rng (W + 2), power (k + 1) m * beta m| ≤ powererror (k + 1)
    have A := (approx_self B epiece (W + 2)).mul B (power k) le_rfl
    --> A : |(∑ j ∈ rng (W + 2), power k j * beta j) * ∑ m ∈ rng (W + 2), epiece m * beta m - ∑ m ∈ rng (W + 2), (∑ j ∈ rng (m + 1), power k j * epiece (m - j)) * beta m| ≤ (∑ m ∈ rng (W + 2), |epiece m|) * ∑ j ∈ rng (W + 2), |power k j| * beta j * beta (W + 2 - j)
    rw [← e2] at A
    --> A : |… * e2 - …| ≤ …
    have I := mul_le_mul_of_nonneg_right ih (abs_nonneg e2)
    --> I : |e2 ^ k - ∑ m ∈ rng (W + 2), power k m * beta m| * |e2| ≤ powererror k * |e2|
    rw [← abs_mul] at I
    --> I : |(e2 ^ k - ∑ m ∈ rng (W + 2), power k m * beta m) * e2| ≤ powererror k * |e2|
    rw [powererror, if_neg k.succ_ne_zero, Nat.add_sub_cancel, powerstep]
    --> ⊢ … ≤ powererror k * |e2| + (|∑ m ∈ rng (W + 2), (∑ j ∈ rng (m + 1), power k j * epiece (m - j) - power (k + 1) m) * beta m| + (∑ m ∈ rng (W + 2), |epiece m|) * ∑ j ∈ rng (W + 2), |power k j| * beta j * beta (W + 2 - j))
    refine le_trans (le_of_eq ?_) ((abs_add_le _ _).trans (add_le_add I ((abs_add_le _ _).trans (add_le_add le_rfl A))))
    --> ⊢ … = |(e2 ^ k - ∑ m ∈ rng (W + 2), power k m * beta m) * e2 + (… + ((∑ j ∈ rng (W + 2), power k j * beta j) * e2 - ∑ m ∈ rng (W + 2), (∑ j ∈ rng (m + 1), power k j * epiece (m - j)) * beta m))|
    simp only [sub_mul, sum_sub_distrib]
    --> ⊢ … = |e2 ^ k * e2 - (∑ m ∈ rng (W + 2), power k m * beta m) * e2 + (∑ x ∈ rng (W + 2), (∑ j ∈ rng (x + 1), power k j * epiece (x - j)) * beta x - ∑ x ∈ rng (W + 2), power (k + 1) x * beta x + ((∑ m ∈ rng (W + 2), power k m * beta m) * e2 - …))|
    congr 1; /-> ⊢ e2 ^ (k + 1) - ∑ m ∈ rng (W + 2), power (k + 1) m * beta m = e2 ^ k * e2 - (∑ m ∈ rng (W + 2), power k m * beta m) * e2 + (∑ x ∈ rng (W + 2), (∑ j ∈ rng (x + 1), power k j * epiece (x - j)) * beta x - ∑ x ∈ rng (W + 2), power (k + 1) x * beta x + ((∑ m ∈ rng (W + 2), power k m * beta m) * e2 - ∑ m ∈ rng (W + 2), (∑ j ∈ rng (m + 1), power k j * epiece (m - j)) * beta m)) -/ ring

lemma piece_approx (B : 1 ≤ base) {x : ℕ} (hx : x < 84) (j : ℕ) :
    Approx ((∑ k ∈ rng (half + 1), C x j k * e2 ^ k) / base) (piece x · j) (large j) W := by
  intro n hn
  --> n : ℕ;  hn : n ≤ W
  --> ⊢ |… / base - ∑ m ∈ rng n, (fun x_1 => piece x x_1 j) m * beta m| ≤ large j * beta n
  have P k := (abs_nonneg _).trans (power_error B k)
  --> P : ∀ (k : ℕ), 0 ≤ powererror k
  have Q x : 0 ≤ ∑ k ∈ rng (half + 1), |C x j k| * powererror k := sum_nonneg fun k _ => mul_nonneg (abs_nonneg _) (P k)
  have bW := beta_pos B W
  --> bW : 0 < beta W
  refine le_trans ?_ (mul_le_mul_of_nonneg_right (single_le_sum (fun x _ => by have := Q x; /-> hx : x✝¹ < 84;  x✝ : x ∈ rng 84;  this : 0 ≤ ∑ k ∈ rng (half + 1), |C x j k| * powererror k  ⊢ 0 ≤ ∑ m ∈ rng (W + 2), |piece x m j| + (|∑ m ∈ rng (W + 2), (raw x j m / base - piece x m j) * beta m| + (∑ e ∈ rng (half + 1), |C x j e| * powererror e) / base) / beta W -/ positivity)
    (Finset.mem_range.2 hx)) (beta_pos B n).le)
  --> ⊢ … ≤ (∑ m ∈ rng (W + 2), |piece x m j| + (|∑ m ∈ rng (W + 2), (raw x j m / base - piece x m j) * beta m| + (∑ e ∈ rng (half + 1), |C x j e| * powererror e) / base) / beta W) * beta n
  have r m : raw x j m = ∑ k ∈ rng (half + 1), C x j k * power k m := by
    have this x j : raw7 x j m = ∑ k ∈ rng (half + 1), C7 (x / 7) (x % 7) j k * power k m :=
      sum_range_reflect (fun k => C7 (x / 7) (x % 7) j k * power k m) (half + 1)
    unfold raw C
    --> ⊢ (if x < 49 then raw7 x j m else if j < deg then (↑j + 1) * raw7 (x - 49) (j + 1) m else 0) = ∑ k ∈ rng (half + 1), (if x < 49 then C7 (x / 7) (x % 7) j k else if j < deg then (↑j + 1) * C7 ((x - 49) / 7) ((x - 49) % 7) (j + 1) k else 0) * power k m
    split_ifs <;> simp [this, mul_sum, mul_assoc]
  have A : |(∑ k ∈ rng (half + 1), C x j k * e2 ^ k - ∑ m ∈ rng (W + 2), raw x j m * beta m) / base| ≤
      (∑ k ∈ rng (half + 1), |C x j k| * powererror k) / base := by
    rw [abs_div, abs_of_pos (one_pos.trans_le B)]
    --> ⊢ |… - …| / base ≤ …
    gcongr ?_ / _
    --> ⊢ … ≤ ∑ k ∈ rng (half + 1), |C x j k| * powererror k
    simp only [r, sum_mul, mul_assoc]
    --> ⊢ |… - ∑ x_1 ∈ rng (W + 2), ∑ x_2 ∈ rng (half + 1), C x j x_2 * (power x_2 x_1 * beta x_1)| ≤ …
    rw [sum_comm, ← sum_sub_distrib]
    --> ⊢ |∑ x_1 ∈ rng (half + 1), (C x j x_1 * e2 ^ x_1 - ∑ x_2 ∈ rng (W + 2), C x j x_1 * (power x_1 x_2 * beta x_2))| ≤ …
    exact abs_sum_le fun k _ => by rw [← mul_sum, ← mul_sub, abs_mul]; /-> k : ℕ;  x✝ : k < half + 1  ⊢ |C x j k| * |e2 ^ k - ∑ i ∈ rng (W + 2), power k i * beta i| ≤ |C x j k| * powererror k -/ grw [power_error B k]
  have := Q x
  --> this : 0 ≤ ∑ k ∈ rng (half + 1), |C x j k| * powererror k
  rw [add_mul]
  --> ⊢ … ≤ (∑ m ∈ rng (W + 2), |piece x m j|) * beta n + … * beta n
  refine le_trans ?_ (add_le_add le_rfl (mul_le_mul_of_nonneg_left (beta_le B hn) (by positivity)))
  --> ⊢ … ≤ … + … * beta W
  rw [div_mul_cancel₀ _ bW.ne']
  --> ⊢ |(∑ k ∈ rng (half + 1), C x j k * e2 ^ k) / base - ∑ m ∈ rng n, (fun x_1 => piece x x_1 j) m * beta m| ≤ (∑ m ∈ rng (W + 2), |piece x m j|) * beta n + (|∑ m ∈ rng (W + 2), (raw x j m / base - piece x m j) * beta m| + (∑ e ∈ rng (half + 1), |C x j e| * powererror e) / base)
  refine le_trans (le_of_eq ?_) ((abs_add_le _ _).trans (add_le_add (approx_self B (piece x · j) (W + 2) n (by omega))
    ((abs_add_le _ _).trans (add_le_add le_rfl A))))
  --> ⊢ … = |∑ m ∈ rng (W + 2), piece x m j * beta m - ∑ m ∈ rng n, (fun x_1 => piece x x_1 j) m * beta m + (… + (∑ k ∈ rng (half + 1), C x j k * e2 ^ k - ∑ m ∈ rng (W + 2), raw x j m * beta m) / base)|
  simp only [sub_mul, sum_sub_distrib, div_mul_eq_mul_div, ← sum_div]
  --> ⊢ |… - ∑ x_1 ∈ rng n, piece x x_1 j * beta x_1| = |∑ x_1 ∈ rng (W + 2), piece x x_1 j * beta x_1 - ∑ x_1 ∈ rng n, piece x x_1 j * beta x_1 + ((∑ i ∈ rng (W + 2), raw x j i * beta i) / base - ∑ x_1 ∈ rng (W + 2), piece x x_1 j * beta x_1 + …)|
  congr 1; /-> ⊢ (∑ k ∈ rng (half + 1), C x j k * e2 ^ k) / base - ∑ x_1 ∈ rng n, piece x x_1 j * beta x_1 = ∑ x_1 ∈ rng (W + 2), piece x x_1 j * beta x_1 - ∑ x_1 ∈ rng n, piece x x_1 j * beta x_1 + ((∑ i ∈ rng (W + 2), raw x j i * beta i) / base - ∑ x_1 ∈ rng (W + 2), piece x x_1 j * beta x_1 + (∑ k ∈ rng (half + 1), C x j k * e2 ^ k - ∑ m ∈ rng (W + 2), raw x j m * beta m) / base) -/ ring

lemma horner_eq (x m : ℕ) (i : ℝ) : horner (deg + 1) x m i = ∑ j ∈ rng (deg + 1), piece x m j * i ^ j := by
  have this n (h : n ≤ deg + 1) : horner n x m i = ∑ j ∈ rng n, piece x m (deg + 1 - n + j) * i ^ j := by
    induction n with
    --> h : 0 ≤ deg + 1  ⊢ horner 0 x m i = ∑ j ∈ rng 0, piece x m (deg + 1 - 0 + j) * i ^ j
    | zero => rw [horner]; /-> ⊢ (if 0 = 0 then 0 else piece x m (deg + 1 - 0) + i * horner (0 - 1) x m i) = … -/ simp
    | succ n ih =>
      --> ih : n ≤ deg + 1 → horner n x m i = ∑ j ∈ rng n, piece x m (deg + 1 - n + j) * i ^ j
      --> h : n + 1 ≤ deg + 1
      --> ⊢ horner (n + 1) x m i = ∑ j ∈ rng (n + 1), piece x m (deg + 1 - (n + 1) + j) * i ^ j
      rw [horner, if_neg n.succ_ne_zero, Nat.add_sub_cancel, ih (by omega), sum_range_succ', mul_sum, add_comm]
      --> ⊢ ∑ i_1 ∈ rng n, i * (piece x m (deg + 1 - n + i_1) * i ^ i_1) + piece x m (deg + 1 - (n + 1)) = ∑ k ∈ rng n, piece x m (deg + 1 - (n + 1) + (k + 1)) * i ^ (k + 1) + piece x m (deg + 1 - (n + 1) + 0) * i ^ 0
      congr 1
      --> ⊢ ∑ i_1 ∈ rng n, i * (piece x m (deg + 1 - n + i_1) * i ^ i_1) = ∑ k ∈ rng n, piece x m (deg + 1 - (n + 1) + (k + 1)) * i ^ (k + 1)
      · exact sum_congr rfl fun j _ => by rw [show deg + 1 - (n + 1) + (j + 1) = deg + 1 - n + j by omega]; /-> j : ℕ;  x✝ : j ∈ rng n  ⊢ i * (piece x m (deg + 1 - n + j) * i ^ j) = piece x m (deg + 1 - n + j) * i ^ (j + 1) -/ ring
      --> ⊢ piece x m (deg + 1 - (n + 1)) = piece x m (deg + 1 - (n + 1) + 0) * i ^ 0
      · simp
  simpa using this _ le_rfl

lemma block_approx (B : 1 ≤ base) {x : ℕ} (hx : x < 84) (i : ℕ) :
    Approx (ev (C x) i e2 / base) (horner (deg + 1) x · i) (size i) W := by
  intro n hn
  --> n : ℕ;  hn : n ≤ W
  --> ⊢ |ev (C x) (↑i) e2 / base - ∑ m ∈ rng n, (fun x_1 => horner (deg + 1) x x_1 ↑i) m * beta m| ≤ size i * beta n
  simp only [horner_eq, size, sum_mul]
  --> ⊢ |ev (C x) (↑i) e2 / base - ∑ x_1 ∈ rng n, ∑ i_1 ∈ rng (deg + 1), piece x x_1 i_1 * ↑i ^ i_1 * beta x_1| ≤ ∑ i_1 ∈ rng (deg + 1), large i_1 * ↑i ^ i_1 * beta n
  rw [sum_comm, ev, sum_div, ← sum_sub_distrib]
  --> ⊢ |∑ x_1 ∈ rng (deg + 1), ((∑ k ∈ rng (half + 1), C x x_1 k * e2 ^ k) * ↑i ^ x_1 / base - ∑ x_2 ∈ rng n, piece x x_2 x_1 * ↑i ^ x_1 * beta x_2)| ≤ …
  refine abs_sum_le fun j _ => ?_
  --> j : ℕ;  x✝ : j < deg + 1
  --> ⊢ |(∑ k ∈ rng (half + 1), C x j k * e2 ^ k) * ↑i ^ j / base - ∑ x_1 ∈ rng n, piece x x_1 j * ↑i ^ j * beta x_1| ≤ large j * ↑i ^ j * beta n
  simp only [mul_right_comm _ ((i : ℝ) ^ j), mul_div_right_comm]
  --> ⊢ |… / base * ↑i ^ j - ∑ x_1 ∈ rng n, piece x x_1 j * beta x_1 * ↑i ^ j| ≤ large j * beta n * ↑i ^ j
  rw [← sum_mul, ← sub_mul, abs_mul, abs_of_nonneg (a := (i : ℝ) ^ j) (by positivity)]
  --> ⊢ |… - ∑ i ∈ rng n, piece x i j * beta i| * ↑i ^ j ≤ large j * beta n * ↑i ^ j
  exact mul_le_mul_of_nonneg_right (piece_approx B hx j n hn) (by positivity)

lemma block_taylor {x : ℕ} (hx : x < 84) (i : ℕ) {δ : ℝ} (hδ : |δ| ≤ 1) :
    |matrix i x 0| ≤ Numerics.slope i ∧ |matrix i x 1| ≤ Numerics.slope i ∧
      ∃ R, |R| ≤ Numerics.slope i ∧ ev (C x) i (e2 + δ) = matrix i x 0 + δ * matrix i x 1 + δ ^ 2 * R := by
  have : ∀ k, |epower k 0| ≤ epower k 2 ∧ |epower k 1| ≤ epower k 2 ∧
      ∃ R, |R| ≤ epower k 2 ∧ (e2 + δ) ^ k = epower k 0 + δ * epower k 1 + δ ^ 2 * R := by
    intro k
    --> k : ℕ
    induction k with
    --> ⊢ |epower 0 0| ≤ epower 0 2 ∧ |epower 0 1| ≤ epower 0 2 ∧ ∃ R, |R| ≤ epower 0 2 ∧ (e2 + δ) ^ 0 = epower 0 0 + δ * epower 0 1 + δ ^ 2 * R
    | zero => exact ⟨by simp [epower], by simp [epower], 0, by simp [epower]⟩
    | succ k ih =>
      --> ih : |epower k 0| ≤ epower k 2 ∧ |epower k 1| ≤ epower k 2 ∧ ∃ R, |R| ≤ epower k 2 ∧ (e2 + δ) ^ k = epower k 0 + δ * epower k 1 + δ ^ 2 * R
      --> ⊢ |epower (k + 1) 0| ≤ epower (k + 1) 2 ∧ |epower (k + 1) 1| ≤ epower (k + 1) 2 ∧ ∃ R, |R| ≤ epower (k + 1) 2 ∧ (e2 + δ) ^ (k + 1) = epower (k + 1) 0 + δ * epower (k + 1) 1 + δ ^ 2 * R
      obtain ⟨a, b, R, c, d⟩ := ih
      --> a : |epower k 0| ≤ epower k 2;  b : |epower k 1| ≤ epower k 2;  R : ℝ;  c : |R| ≤ epower k 2
      --> d : (e2 + δ) ^ k = epower k 0 + δ * epower k 1 + δ ^ 2 * R
      have p := (abs_nonneg _).trans a
      --> p : 0 ≤ epower k 2
      rw [show epower (k + 1) 0 = epower k 0 * e2 by simp [epower, pow_succ],
        show epower (k + 1) 2 = epower k 2 * (|e2| + 2) by simp [epower, pow_succ],
        show epower (k + 1) 1 = epower k 1 * e2 + epower k 0 by cases k <;> simp [epower]; /-> a : |epower (n✝ + 1) 0| ≤ epower (n✝ + 1) 2;  b : |epower (n✝ + 1) 1| ≤ epower (n✝ + 1) 2;  c : |R| ≤ epower (n✝ + 1) 2;  d : (e2 + δ) ^ (n✝ + 1) = epower (n✝ + 1) 0 + δ * epower (n✝ + 1) 1 + δ ^ 2 * R;  p : 0 ≤ epower (n✝ + 1) 2  ⊢ (↑n✝ + 1 + 1) * e2 ^ (n✝ + 1) = (↑n✝ + 1) * e2 ^ n✝ * e2 + e2 ^ (n✝ + 1) -/ ring]
      --> ⊢ |epower k 0 * e2| ≤ epower k 2 * (|e2| + 2) ∧ |epower k 1 * e2 + epower k 0| ≤ epower k 2 * (|e2| + 2) ∧ ∃ R, |R| ≤ epower k 2 * (|e2| + 2) ∧ (e2 + δ) ^ (k + 1) = epower k 0 * e2 + δ * (epower k 1 * e2 + epower k 0) + δ ^ 2 * R
      refine ⟨?_, ?_, R * (e2 + δ) + epower k 1, ?_, by rw [pow_succ, d]; /-> ⊢ (epower k 0 + δ * epower k 1 + δ ^ 2 * R) * (e2 + δ) = … + δ ^ 2 * (R * (e2 + δ) + epower k 1) -/ ring⟩
      --> ⊢ |epower k 0 * e2| ≤ epower k 2 * (|e2| + 2)
      · grw [abs_mul, a]; /-> ⊢ epower k 2 * |e2| ≤ epower k 2 * (|e2| + 2) -/ linarith
      --> ⊢ |epower k 1 * e2 + epower k 0| ≤ epower k 2 * (|e2| + 2)
      · grw [abs_add_le, abs_mul, a, b]; /-> ⊢ epower k 2 * |e2| + epower k 2 ≤ epower k 2 * (|e2| + 2) -/ linarith
      --> ⊢ |R * (e2 + δ) + epower k 1| ≤ epower k 2 * (|e2| + 2)
      · grw [abs_add_le, abs_mul, b, c, abs_add_le, hδ]; /-> ⊢ epower k 2 * (|e2| + 1) + epower k 2 ≤ epower k 2 * (|e2| + 2) -/ linarith
  choose a b R c d using this
  --> a : ∀ (k : ℕ), |epower k 0| ≤ epower k 2;  b : ∀ (k : ℕ), |epower k 1| ≤ epower k 2;  R : ℕ → ℝ
  --> c : ∀ (k : ℕ), |R k| ≤ epower k 2
  --> d : ∀ (k : ℕ), (e2 + δ) ^ k = epower k 0 + δ * epower k 1 + δ ^ 2 * R k
  have le {R : ℕ → ℝ} (h : ∀ k, |R k| ≤ epower k 2) :
      |∑ j ∈ rng (deg + 1), (∑ k ∈ rng (half + 1), C x j k * R k) * (i : ℝ) ^ j| ≤ Numerics.slope i := by
    refine abs_sum_le fun j _ => ?_
    --> j : ℕ;  x✝ : j < deg + 1  ⊢ |(∑ k ∈ rng (half + 1), C x j k * R k) * ↑i ^ j| ≤ steep j * ↑i ^ j
    rw [abs_mul, abs_of_nonneg (a := (i : ℝ) ^ j) (by positivity)]
    --> ⊢ |∑ k ∈ rng (half + 1), C x j k * R k| * ↑i ^ j ≤ steep j * ↑i ^ j
    refine mul_le_mul_of_nonneg_right (le_trans ?_ (single_le_sum (fun x _ => sum_nonneg fun k _ =>
      mul_nonneg (abs_nonneg _) ((abs_nonneg _).trans (h k))) (Finset.mem_range.2 hx))) (by positivity)
    --> ⊢ |∑ k ∈ rng (half + 1), C x j k * R k| ≤ ∑ i ∈ rng (half + 1), |C x j i| * epower i 2
    exact abs_sum_le fun k _ => by grw [abs_mul, h k]
  refine ⟨le a, le b, _, le c, ?_⟩
  --> ⊢ ev (C x) (↑i) (e2 + δ) = … + δ ^ 2 * ∑ j ∈ rng (deg + 1), (∑ k ∈ rng (half + 1), C x j k * R k) * ↑i ^ j
  simp only [ev, Numerics.matrix, rough, d, sum_mul, mul_sum, ← sum_add_distrib]
  --> ⊢ ∑ x_1 ∈ rng (deg + 1), ∑ i_1 ∈ rng (half + 1), C x x_1 i_1 * (epower i_1 0 + δ * epower i_1 1 + δ ^ 2 * R i_1) * ↑i ^ x_1 = ∑ x_1 ∈ rng (deg + 1), ∑ x_2 ∈ rng (half + 1), (C x x_1 x_2 * epower x_2 0 * ↑i ^ x_1 + δ * (C x x_1 x_2 * epower x_2 1 * ↑i ^ x_1) + δ ^ 2 * (C x x_1 x_2 * R x_2 * ↑i ^ x_1))
  exact sum_congr rfl fun j _ => sum_congr rfl fun k _ => by ring

/-- The interpolation matrix of the Toom-Cook multiplication is right. -/
def Inverts : Prop := ∀ n < 2 * group, ∀ m < points, ∑ r ∈ rng points, inverse n r * node r m = if n = m then divisor else 0

lemma sum_groups (g L : ℕ) (f : ℕ → ℝ) : ∑ j ∈ rng (g * L), f j = ∑ J ∈ rng L, ∑ s ∈ rng g, f (g * J + s) := by
  induction L with
  | zero => simp
  | succ L ih => rw [Nat.mul_succ, sum_range_add, ih, sum_range_succ]

def grouped (x y : ℕ → ℝ) (k r : ℕ) : ℝ :=
  ∑ j ∈ rng (k + 1), (∑ n ∈ rng group, node r n * x (group * j + n)) * ∑ n ∈ rng group, node r n * y (group * (k - j) + n)

lemma toom_cook (I : Inverts) (g0 : 0 < group) (x y : ℕ → ℝ) (m : ℕ) :
    ∑ r ∈ rng points, (inverse (m % group) r * grouped x y (m / group) r +
      if m < group then 0 else inverse (m % group + group) r * grouped x y (m / group - 1) r) =
    divisor * ∑ j ∈ rng (m + 1), x j * y (m - j) := by
  have A n (hn : n < 2 * group) k (e : m = group * k + n) : ∑ r ∈ rng points, inverse n r * grouped x y k r =
      ∑ j ∈ rng (k + 1), ∑ s ∈ rng group,
        if s ≤ n ∧ n < s + group then divisor * (x (group * j + s) * y (m - (group * j + s))) else 0 := by
    simp only [grouped, sum_mul_sum]
    --> ⊢ ∑ x_1 ∈ rng points, inverse n x_1 * ∑ x_2 ∈ rng (k + 1), ∑ i ∈ rng group, ∑ j ∈ rng group, node x_1 i * x (group * x_2 + i) * (node x_1 j * y (group * (k - x_2) + j)) = …
    simp only [mul_sum]
    --> ⊢ ∑ x_1 ∈ rng points, ∑ x_2 ∈ rng (k + 1), ∑ x_3 ∈ rng group, ∑ i ∈ rng group, inverse n x_1 * (node x_1 x_3 * x (group * x_2 + x_3) * (node x_1 i * y (group * (k - x_2) + i))) = …
    rw [sum_comm]; refine sum_congr rfl fun j hj => ?_
    --> j : ℕ;  hj : j ∈ rng (k + 1)
    --> ⊢ ∑ x_1 ∈ rng points, ∑ x_2 ∈ rng group, ∑ i ∈ rng group, inverse n x_1 * (node x_1 x_2 * x (group * j + x_2) * (node x_1 i * y (group * (k - j) + i))) = …
    rw [sum_comm]; refine sum_congr rfl fun s hs => ?_
    --> s : ℕ;  hs : s ∈ rng group
    --> ⊢ ∑ x_1 ∈ rng points, ∑ i ∈ rng group, inverse n x_1 * (node x_1 s * x (group * j + s) * …) = …
    rw [Finset.mem_range] at hs
    --> hs : s < group
    obtain ⟨l, rfl⟩ := Nat.exists_eq_add_of_le (mem_range_succ_iff.1 hj)
    --> l : ℕ;  e : m = group * (j + l) + n;  hj : j ∈ rng (j + l + 1)
    --> ⊢ ∑ x_1 ∈ rng points, ∑ i ∈ rng group, inverse n x_1 * (node x_1 s * x (group * j + s) * (node x_1 i * y (group * (j + l - j) + i))) = …
    rw [sum_comm, Nat.add_sub_cancel_left, sum_congr rfl
      (g := fun t => (if n = s + t then divisor else 0) * (x (group * j + s) * y (group * l + t))) fun t ht => by
        --> t : ℕ;  ht : t ∈ rng group
        --> ⊢ ∑ x_1 ∈ rng points, inverse n x_1 * (node x_1 s * x (group * j + s) * (node x_1 t * y (group * l + t))) = (if n = s + t then divisor else 0) * (x (group * j + s) * y (group * l + t))
        rw [← I n hn (s + t) (by unfold points; simp at ht; omega), sum_mul]
        --> ⊢ … = ∑ i ∈ rng points, inverse n i * node i (s + t) * …
        exact sum_congr rfl fun r _ => by simp only [node, pow_add]; /-> r : ℕ;  x✝ : r ∈ rng points  ⊢ inverse n r * ((↑r + 1 - ↑group) ^ s * x (group * j + s) * ((↑r + 1 - ↑group) ^ t * y (group * l + t))) = inverse n r * ((↑r + 1 - ↑group) ^ s * (↑r + 1 - ↑group) ^ t) * … -/ ring]
    --> ⊢ ∑ t ∈ rng group, (if n = s + t then divisor else 0) * (x (group * j + s) * y (group * l + t)) = …
    split_ifs with h
    --> h : s ≤ n ∧ n < s + group
    --> ⊢ ∑ t ∈ rng group, (if n = s + t then divisor else 0) * (x (group * j + s) * y (group * l + t)) = divisor * (x (group * j + s) * y (m - (group * j + s)))
    · rw [sum_eq_single_of_mem (n - s) (by simp; omega) fun t _ _ => by rw [if_neg (by omega), zero_mul], if_pos (by omega)]
      --> ⊢ divisor * (x (group * j + s) * y (group * l + (n - s))) = …
      congr 3; rw [mul_add] at e; /-> e : m = group * j + group * l + n  ⊢ group * l + (n - s) = m - (group * j + s) -/ omega
    --> h : ¬(s ≤ n ∧ n < s + group)
    --> ⊢ ∑ t ∈ rng group, (if n = s + t then divisor else 0) * (x (group * j + s) * y (group * l + t)) = 0
    · exact sum_eq_zero fun t ht => by rw [if_neg (by simp at ht; omega), zero_mul]
  have e := (Nat.div_add_mod m group).symm
  --> e : m = group * (m / group) + m % group
  have lt := Nat.mod_lt m g0
  --> lt : m % group < group
  generalize m / group = k, m % group = n at *
  --> k n : ℕ;  e : m = group * k + n;  lt : n < group
  --> ⊢ ∑ r ∈ rng points, (inverse n r * grouped x y k r + if m < group then 0 else inverse (n + group) r * grouped x y (k - 1) r) = …
  have R : divisor * ∑ j ∈ rng (m + 1), x j * y (m - j) =
      ∑ j ∈ rng (group * (k + 1)), if j ≤ m then divisor * (x j * y (m - j)) else 0 := by
    rw [mul_sum, ← sum_filter]
    --> ⊢ ∑ i ∈ rng (m + 1), divisor * (x i * y (m - i)) = ∑ a ∈ rng (group * (k + 1)) with a ≤ m, divisor * (x a * y (m - a))
    congr 1; ext j; simp [mul_add]; /-> j : ℕ  ⊢ j ≤ m → j < group * k + group -/ omega
  have S : (∑ r ∈ rng points, if m < group then 0 else inverse (n + group) r * grouped x y (k - 1) r) =
      ∑ j ∈ rng k, ∑ s ∈ rng group,
        if s ≤ n + group ∧ n + group < s + group then divisor * (x (group * j + s) * y (m - (group * j + s))) else 0 := by
    rcases k with _ | k
    --> e : m = group * 0 + n;  R : … = ∑ j ∈ rng (group * (0 + 1)), …
    --> ⊢ (∑ r ∈ rng points, if m < group then 0 else inverse (n + group) r * grouped x y (0 - 1) r) = ∑ j ∈ rng 0, …
    · simp [show m < group by omega]
    --> e : m = group * (k + 1) + n;  R : … = ∑ j ∈ rng (group * (k + 1 + 1)), …
    --> ⊢ (∑ r ∈ rng points, if m < group then 0 else inverse (n + group) r * grouped x y (k + 1 - 1) r) = ∑ j ∈ rng (k + 1), …
    rw [mul_add] at e
    --> e : m = group * k + group * 1 + n
    simp only [if_neg (show ¬m < group by omega)]
    --> ⊢ ∑ x_1 ∈ rng points, inverse (n + group) x_1 * grouped x y (k + 1 - 1) x_1 = …
    exact A _ (by omega) k (by omega)
  rw [sum_add_distrib, A n (by omega) k e, S, R, sum_groups, sum_range_succ, sum_range_succ, add_right_comm, ← sum_add_distrib]
  congr 1
  --> ⊢ ∑ x_1 ∈ rng k, ((∑ s ∈ rng group, if s ≤ n ∧ n < s + group then divisor * (x (group * x_1 + s) * y (m - (group * x_1 + s))) else 0) + ∑ s ∈ rng group, if s ≤ n + group ∧ n + group < s + group then divisor * (x (group * x_1 + s) * y (m - (group * x_1 + s))) else 0) = ∑ x_1 ∈ rng k, ∑ s ∈ rng group, if group * x_1 + s ≤ m then divisor * (x (group * x_1 + s) * y (m - (group * x_1 + s))) else 0
  · refine sum_congr rfl fun j hj => sum_add_distrib.symm.trans (sum_congr rfl fun s hs => ?_)
    --> j : ℕ;  hj : j ∈ rng k;  s : ℕ;  hs : s ∈ rng group
    --> ⊢ ((if s ≤ n ∧ n < s + group then divisor * (x (group * j + s) * y (m - (group * j + s))) else 0) + if … then divisor * (x (group * j + s) * y (m - (group * j + s))) else 0) = if group * j + s ≤ m then divisor * (x (group * j + s) * y (m - (group * j + s))) else 0
    rw [Finset.mem_range] at hj hs
    --> hj : j < k;  hs : s < group
    have : group * j + group ≤ group * k := Nat.mul_le_mul_left group hj
    split_ifs <;> first | omega | simp
  --> ⊢ (∑ s ∈ rng group, if s ≤ n ∧ n < s + group then divisor * (x (group * k + s) * y (m - (group * k + s))) else 0) = ∑ s ∈ rng group, if group * k + s ≤ m then divisor * (x (group * k + s) * y (m - (group * k + s))) else 0
  · exact sum_congr rfl fun s _ => if_congr (by omega) rfl rfl

def cutPiece (i x m : ℕ) : ℝ := if m < cut i then horner (deg + 1) x m i else 0

def pointwise (i : ℕ) (x : ℕ → ℕ → ℝ) (b k r : ℕ) : ℝ :=
  if group * k < cut i then ∑ a ∈ rng 12, grouped (x a) (cutPiece i (entry a b)) k r else 0

/-- The pieces of the product of the multipliers `x` with the matrix of block `i`. -/
def times (i : ℕ) (x : ℕ → ℕ → ℕ → ℝ) (v b m : ℕ) : ℝ :=
  if m < cut i then (∑ r ∈ rng points, (inverse (m % group) r * pointwise i (x v) b (m / group) r +
    if m < group then 0 else inverse (m % group + group) r * pointwise i (x v) b (m / group - 1) r)) / divisor else 0

lemma entry_lt {a b : ℕ} (ha : a < 12) (hb : b < 12) : entry a b < 84 := by unfold entry; /-> ⊢ (if b < 7 then 7 * a + b else if a < 7 then 5 else 7 * (a - 7) + (b - 7)) < 84 -/ split_ifs <;> omega

lemma times_error (B : 1 ≤ base) (I : Inverts) (g0 : 0 < group) {i b : ℕ} (hi : cut i ≤ W) (hb : b < 12)
    (x : ℕ → ℕ → ℕ → ℝ) (v : ℕ) :
    |∑ a ∈ rng 12, (∑ j ∈ rng W, x v a j * beta j) * (matrix i (entry a b) 0 / base) - ∑ m ∈ rng (cut i), times i x v b m * beta m| ≤
      size i * ∑ a ∈ rng 12, ∑ j ∈ rng W, |x v a j| * beta j * beta (cut i - j) := by
  have : ∀ m ∈ rng (cut i), times i x v b m * beta m =
      ∑ a ∈ rng 12, (∑ j ∈ rng (m + 1), x v a j * horner (deg + 1) (entry a b) (m - j) i) * beta m := by
    intro m hm
    --> m : ℕ;  hm : m ∈ rng (cut i)
    rw [Finset.mem_range] at hm
    --> hm : m < cut i
    have p := (Nat.mul_div_le m group).trans_lt hm
    --> p : group * (m / group) < cut i
    have q := (Nat.mul_le_mul_left group (Nat.sub_le _ 1)).trans_lt p
    --> q : group * (m / group - 1) < cut i
    have T a := toom_cook I g0 (x v a) (cutPiece i (entry a b)) m
    --> T : ∀ (a : ℕ), ∑ r ∈ rng points, (inverse (m % group) r * grouped (x v a) (cutPiece i (entry a b)) (m / group) r + if m < group then 0 else inverse (m % group + group) r * grouped (x v a) (cutPiece i (entry a b)) (m / group - 1) r) = divisor * ∑ j ∈ rng (m + 1), x v a j * cutPiece i (entry a b) (m - j)
    simp only [cutPiece, (Nat.sub_le m _).trans_lt hm, if_true] at T
    --> T : ∀ (a : ℕ), … = divisor * ∑ x_1 ∈ rng (m + 1), x v a x_1 * horner (deg + 1) (entry a b) (m - x_1) ↑i
    simp only [times, pointwise, hm, p, q, if_true]
    --> ⊢ (∑ x_1 ∈ rng points, (inverse (m % group) x_1 * ∑ a ∈ rng 12, grouped (x v a) (cutPiece i (entry a b)) (m / group) x_1 + if m < group then 0 else inverse (m % group + group) x_1 * ∑ a ∈ rng 12, grouped (x v a) (cutPiece i (entry a b)) (m / group - 1) x_1)) / divisor * beta m = …
    rw [← sum_mul]
    --> ⊢ … = (∑ i_1 ∈ rng 12, ∑ j ∈ rng (m + 1), x v i_1 j * horner (deg + 1) (entry i_1 b) (m - j) ↑i) * beta m
    congr 1
    --> ⊢ … = ∑ i_1 ∈ rng 12, …
    rw [div_eq_iff (by unfold divisor; positivity), mul_comm _ divisor, mul_sum _ _ divisor]
    --> ⊢ ∑ x_1 ∈ rng points, … = ∑ i_1 ∈ rng 12, divisor * …
    simp only [← T]
    --> ⊢ … = ∑ x_1 ∈ rng 12, ∑ r ∈ rng points, (inverse (m % group) r * grouped (x v x_1) (cutPiece i (entry x_1 b)) (m / group) r + if m < group then 0 else inverse (m % group + group) r * grouped (x v x_1) (cutPiece i (entry x_1 b)) (m / group - 1) r)
    rw [sum_comm]
    --> ⊢ … = ∑ y ∈ rng points, ∑ x_1 ∈ rng 12, (inverse (m % group) y * grouped (x v x_1) (cutPiece i (entry x_1 b)) (m / group) y + if m < group then 0 else inverse (m % group + group) y * grouped (x v x_1) (cutPiece i (entry x_1 b)) (m / group - 1) y)
    refine sum_congr rfl fun r _ => ?_
    --> r : ℕ;  x✝ : r ∈ rng points  ⊢ (long)
    split_ifs <;> simp only [sum_add_distrib, mul_sum, sum_const_zero]
  rw [sum_congr rfl this, sum_comm, ← sum_sub_distrib, mul_sum]
  --> ⊢ |∑ x_1 ∈ rng 12, ((∑ j ∈ rng W, x v x_1 j * beta j) * (Numerics.matrix i (entry x_1 b) 0 / base) - ∑ x_2 ∈ rng (cut i), (∑ j ∈ rng (x_2 + 1), x v x_1 j * horner (deg + 1) (entry x_1 b) (x_2 - j) ↑i) * beta x_2)| ≤ ∑ i_1 ∈ rng 12, size i * ∑ j ∈ rng W, |x v i_1 j| * beta j * beta (cut i - j)
  refine abs_sum_le fun a ha => Approx.mul B (y := (horner (deg + 1) (entry a b) · i)) (fun n hn => ?_) _ hi
  --> a : ℕ;  ha : a < 12;  n : ℕ;  hn : n ≤ cut i
  --> ⊢ |Numerics.matrix i (entry a b) 0 / base - ∑ m ∈ rng n, (fun x => horner (deg + 1) (entry a b) x ↑i) m * beta m| ≤ size i * beta n
  simpa [ev, Numerics.matrix, rough, epower] using block_approx B (entry_lt ha hb) i n (hn.trans hi)

end

/-! ## Step 3: the main certificate -/

section
open Finset Numerics
local notation "rng" => Finset.range

abbrev Pieces := ℕ → ℕ → ℕ → ℝ

def value (i : ℕ) (x : Pieces) (v a : ℕ) : ℝ := Numerics.unit i * ∑ m ∈ rng W, x v a m * beta m

def constantError (i : ℕ) (x y z : Pieces) (v b : ℕ) : ℝ :=
  |∑ m ∈ rng (W + offset i), ((if m < cut i then z v b m * (Numerics.unit (i + 1) * base * beta m) else 0) -
    if m < offset i then 0 else x v b (m - offset i) * (Numerics.unit i * beta (m - offset i)))| +
  Numerics.unit (i + 1) * base * size i * ∑ a ∈ rng 12, ∑ j ∈ rng W, |y v a j| * beta j * beta (cut i - j)

def varyingError (i : ℕ) (y : Pieces) (v b : ℕ) : ℝ :=
  |(if i < early then ∑ a ∈ rng 12, (value (i + 1) y v a * matrix i (entry a b) 1 + psi (i + 1) v a * matrix i (entry a b) 0) else 0) -
    psi i v b| + (2 * Numerics.sigma + if i < early then 0 else 1) * Numerics.slope i *
      ∑ a ∈ rng 12, (|value (i + 1) y v a| + |psi (i + 1) v a|)

def blockError (i : ℕ) (x y z : Pieces) : ℝ :=
  ∑ v ∈ rng 2, ∑ b ∈ rng 12, M2 i * (constantError i x y z v b / tol + 2 * varyingError i y v b)

/-- What `Numerics.segment` computes. -/
def IsSegment (s : ℕ) (r : ℝ) : Prop := ∃ X Z : ℕ → Pieces,
  r = ∑ l ∈ rng levels, blockError (levels * s + l) (X l) (X (l + 1)) (Z l) ∧ X 0 = checkpoint s ∧
    X levels = checkpoint (s + 1) ∧ ∀ l < levels, Z l = times (levels * s + l) (X (l + 1))

lemma unit_pos (i : ℕ) : 0 < Numerics.unit i := by unfold Numerics.unit; /-> ⊢ 0 < 1 / 2 ^ exponent i -/ positivity

lemma constant_error (B : 1 ≤ base) (I : Inverts) (g0 : 0 < group) {i b : ℕ} (hi : cut i ≤ W) (hb : b < 12) (x y : Pieces) (v : ℕ) :
    |∑ a ∈ rng 12, value (i + 1) y v a * matrix i (entry a b) 0 - value i x v b| ≤ constantError i x y (times i y) v b := by
  have u : 0 < Numerics.unit (i + 1) * base := mul_pos (unit_pos _) (by positivity)
  have T := mul_le_mul_of_nonneg_left (times_error B I g0 hi hb y v) (abs_nonneg (Numerics.unit (i + 1) * base))
  --> T : |Numerics.unit (i + 1) * base| * |∑ a ∈ rng 12, (∑ j ∈ rng W, y v a j * beta j) * (Numerics.matrix i (entry a b) 0 / base) - ∑ m ∈ rng (cut i), times i y v b m * beta m| ≤ |Numerics.unit (i + 1) * base| * (size i * ∑ a ∈ rng 12, ∑ j ∈ rng W, |y v a j| * beta j * beta (cut i - j))
  rw [← abs_mul, abs_of_pos u, ← mul_assoc] at T
  --> T : |Numerics.unit (i + 1) * base * (… - …)| ≤ Numerics.unit (i + 1) * base * size i * …
  refine le_trans (le_of_eq (congrArg _ ?_)) ((abs_add_le _ _).trans (add_le_add le_rfl T))
  --> ⊢ … = ∑ m ∈ rng (W + offset i), ((if m < cut i then times i y v b m * (Numerics.unit (i + 1) * base * beta m) else 0) - if m < offset i then 0 else x v b (m - offset i) * (Numerics.unit i * beta (m - offset i))) + Numerics.unit (i + 1) * base * (∑ a ∈ rng 12, (∑ j ∈ rng W, y v a j * beta j) * (Numerics.matrix i (entry a b) 0 / base) - ∑ m ∈ rng (cut i), times i y v b m * beta m)
  have S : ∑ m ∈ rng (W + offset i), (if m < offset i then 0 else x v b (m - offset i) * (Numerics.unit i * beta (m - offset i))) =
      value i x v b := by
    rw [add_comm, sum_range_add, sum_eq_zero (s := rng (offset i)) (by simp +contextual)]
    --> ⊢ (0 + ∑ x_1 ∈ rng W, if offset i + x_1 < offset i then 0 else x v b (offset i + x_1 - offset i) * (Numerics.unit i * beta (offset i + x_1 - offset i))) = value i x v b
    simp [value, mul_sum, mul_left_comm]
  have Z : ∑ m ∈ rng (W + offset i), (if m < cut i then times i y v b m * (Numerics.unit (i + 1) * base * beta m) else 0) =
      Numerics.unit (i + 1) * base * ∑ m ∈ rng (cut i), times i y v b m * beta m := by
    rw [← sum_filter, mul_sum]
    --> ⊢ ∑ a ∈ rng (W + offset i) with a < cut i, times i y v b a * (Numerics.unit (i + 1) * base * beta a) = ∑ i_1 ∈ rng (cut i), Numerics.unit (i + 1) * base * (times i y v b i_1 * beta i_1)
    exact sum_congr (by ext; simp; omega) fun m _ => by ring
  rw [sum_sub_distrib, S, Z, mul_sub, mul_sum (rng 12), sub_add_sub_cancel']
  --> ⊢ … = ∑ i_1 ∈ rng 12, Numerics.unit (i + 1) * base * ((∑ j ∈ rng W, y v i_1 j * beta j) * (Numerics.matrix i (entry i_1 b) 0 / base)) - value i x v b
  congr 1
  --> ⊢ ∑ a ∈ rng 12, value (i + 1) y v a * Numerics.matrix i (entry a b) 0 = ∑ i_1 ∈ rng 12, Numerics.unit (i + 1) * base * ((∑ j ∈ rng W, y v i_1 j * beta j) * (Numerics.matrix i (entry i_1 b) 0 / base))
  exact sum_congr rfl fun a _ => by unfold value; /-> a : ℕ;  x✝ : a ∈ rng 12  ⊢ (Numerics.unit (i + 1) * ∑ m ∈ rng W, y v a m * beta m) * Numerics.matrix i (entry a b) 0 = Numerics.unit (i + 1) * base * ((∑ j ∈ rng W, y v a j * beta j) * (Numerics.matrix i (entry a b) 0 / base)) -/ field_simp

lemma varying_error {δ : ℝ} (hδ : |δ| ≤ Numerics.sigma) (s1 : Numerics.sigma ≤ 1) (i : ℕ) {b : ℕ} (hb : b < 12) (y : Pieces) (v : ℕ) :
    ∃ R, |R| ≤ varyingError i y v b ∧
      ∑ a ∈ rng 12, (value (i + 1) y v a + δ * psi (i + 1) v a) * ev (C (entry a b)) i (e2 + δ) =
        ∑ a ∈ rng 12, value (i + 1) y v a * matrix i (entry a b) 0 + δ * (R + psi i v b) := by
  have T a (ha : a < 12) := block_taylor (entry_lt ha hb) i (hδ.trans s1)
  --> T : ∀ a < 12, |Numerics.matrix i (entry a b) 0| ≤ Numerics.slope i ∧ |Numerics.matrix i (entry a b) 1| ≤ Numerics.slope i ∧ ∃ R, |R| ≤ Numerics.slope i ∧ ev (C (entry a b)) (↑i) (e2 + δ) = Numerics.matrix i (entry a b) 0 + δ * Numerics.matrix i (entry a b) 1 + δ ^ 2 * R
  choose! p q R r e using T
  --> p : ∀ a < 12, |Numerics.matrix i (entry a b) 0| ≤ Numerics.slope i
  --> q : ∀ a < 12, |Numerics.matrix i (entry a b) 1| ≤ Numerics.slope i;  R : ℕ → ℝ
  --> r : ∀ a < 12, |R a| ≤ Numerics.slope i
  --> e : ∀ a < 12, ev (C (entry a b)) (↑i) (e2 + δ) = Numerics.matrix i (entry a b) 0 + δ * Numerics.matrix i (entry a b) 1 + δ ^ 2 * R a
  have s0 := (abs_nonneg _).trans hδ
  --> s0 : 0 ≤ sigma
  have l0 := (abs_nonneg _).trans (p 0 (by simp))
  --> l0 : 0 ≤ Numerics.slope i
  unfold varyingError
  --> ⊢ ∃ R, |R| ≤ |(if i < early then ∑ a ∈ rng 12, (value (i + 1) y v a * Numerics.matrix i (entry a b) 1 + psi (i + 1) v a * Numerics.matrix i (entry a b) 0) else 0) - psi i v b| + (2 * sigma + if i < early then 0 else 1) * Numerics.slope i * ∑ a ∈ rng 12, (|value (i + 1) y v a| + |psi (i + 1) v a|) ∧ …
  generalize value (i + 1) y v = φ, psi (i + 1) v = ψ
  --> φ ψ : ℕ → ℝ
  --> ⊢ ∃ R, |R| ≤ |(if i < early then ∑ a ∈ rng 12, (φ a * Numerics.matrix i (entry a b) 1 + ψ a * Numerics.matrix i (entry a b) 0) else 0) - psi i v b| + … * ∑ a ∈ rng 12, (|φ a| + |ψ a|) ∧ ∑ a ∈ rng 12, (φ a + δ * ψ a) * ev (C (entry a b)) (↑i) (e2 + δ) = ∑ a ∈ rng 12, φ a * Numerics.matrix i (entry a b) 0 + δ * (R + psi i v b)
  have A : |∑ a ∈ rng 12, δ * (φ a * R a + ψ a * (matrix i (entry a b) 1 + δ * R a))| ≤
      2 * Numerics.sigma * Numerics.slope i * ∑ a ∈ rng 12, (|φ a| + |ψ a|) := by
    rw [mul_sum]
    --> ⊢ … ≤ ∑ i_1 ∈ rng 12, 2 * sigma * Numerics.slope i * (|φ i_1| + |ψ i_1|)
    refine abs_sum_le fun a ha => ?_
    --> a : ℕ;  ha : a < 12  ⊢ |…| ≤ 2 * sigma * Numerics.slope i * (|φ a| + |ψ a|)
    have : |matrix i (entry a b) 1 + δ * R a| ≤ 2 * Numerics.slope i := by
      grw [abs_add_le, abs_mul, q a ha, r a ha, hδ.trans s1]; /-> ⊢ Numerics.slope i + 1 * Numerics.slope i ≤ 2 * Numerics.slope i -/ linarith
    rw [abs_mul]
    --> ⊢ |δ| * |φ a * R a + …| ≤ …
    grw [abs_add_le (φ a * R a), abs_mul, abs_mul, this, r a ha, hδ]
    --> ⊢ sigma * (|φ a| * Numerics.slope i + |ψ a| * (2 * Numerics.slope i)) ≤ …
    linarith [mul_nonneg (mul_nonneg s0 l0) (abs_nonneg (φ a))]
  have D : |∑ a ∈ rng 12, (φ a * matrix i (entry a b) 1 + ψ a * matrix i (entry a b) 0)| ≤
      Numerics.slope i * ∑ a ∈ rng 12, (|φ a| + |ψ a|) := by
    rw [mul_sum]
    --> ⊢ … ≤ ∑ i_1 ∈ rng 12, Numerics.slope i * (|φ i_1| + |ψ i_1|)
    exact abs_sum_le fun a ha => by grw [abs_add_le, abs_mul, abs_mul, p a ha, q a ha]; /-> a : ℕ;  ha : a < 12  ⊢ |φ a| * Numerics.slope i + |ψ a| * Numerics.slope i ≤ Numerics.slope i * (|φ a| + |ψ a|) -/ linarith
  refine ⟨∑ a ∈ rng 12, (φ a * matrix i (entry a b) 1 + ψ a * matrix i (entry a b) 0) - psi i v b +
    ∑ a ∈ rng 12, δ * (φ a * R a + ψ a * (matrix i (entry a b) 1 + δ * R a)), (abs_add_le _ _).trans ?_, ?_⟩
  --> ⊢ |… - psi i v b| + |∑ a ∈ rng 12, δ * (φ a * R a + ψ a * (Numerics.matrix i (entry a b) 1 + δ * R a))| ≤ |(if i < early then ∑ a ∈ rng 12, (φ a * Numerics.matrix i (entry a b) 1 + ψ a * Numerics.matrix i (entry a b) 0) else 0) - psi i v b| + …
  · split_ifs
    --> h✝ : i < early
    --> ⊢ … ≤ |… - psi i v b| + (2 * sigma + 0) * Numerics.slope i * ∑ a ∈ rng 12, (|φ a| + |ψ a|)
    · linarith
    --> h✝ : ¬i < early
    --> ⊢ … ≤ |0 - psi i v b| + (2 * sigma + 1) * Numerics.slope i * ∑ a ∈ rng 12, (|φ a| + |ψ a|)
    · rw [zero_sub, abs_neg]; grw [abs_sub]; /-> ⊢ |…| + |psi i v b| + … ≤ |psi i v b| + … -/ linarith
  --> ⊢ … = … + δ * (∑ a ∈ rng 12, (φ a * Numerics.matrix i (entry a b) 1 + ψ a * Numerics.matrix i (entry a b) 0) - psi i v b + ∑ a ∈ rng 12, δ * (φ a * R a + ψ a * (Numerics.matrix i (entry a b) 1 + δ * R a)) + psi i v b)
  · rw [add_right_comm, sub_add_cancel, ← sum_add_distrib, mul_sum, ← sum_add_distrib]
    --> ⊢ … = ∑ x ∈ rng 12, (φ x * Numerics.matrix i (entry x b) 0 + δ * (φ x * Numerics.matrix i (entry x b) 1 + ψ x * Numerics.matrix i (entry x b) 0 + δ * (φ x * R x + ψ x * (Numerics.matrix i (entry x b) 1 + δ * R x))))
    exact sum_congr rfl fun a ha => by rw [e a (Finset.mem_range.1 ha)]; /-> a : ℕ;  ha : a ∈ rng 12  ⊢ (φ a + δ * ψ a) * (Numerics.matrix i (entry a b) 0 + δ * Numerics.matrix i (entry a b) 1 + δ ^ 2 * R a) = φ a * Numerics.matrix i (entry a b) 0 + δ * (φ a * Numerics.matrix i (entry a b) 1 + ψ a * Numerics.matrix i (entry a b) 0 + δ * (φ a * R a + ψ a * (Numerics.matrix i (entry a b) 1 + δ * R a))) -/ ring

theorem chain {δ M : ℝ} {w v s} (m : Moments g2 a2 b2 t2 (e2 + δ) M w v s) (seg : ∀ s, IsSegment s (Numerics.segment s))
    (B : 1 ≤ base) (I : Inverts) (g0 : 0 < group) (t0 : 0 < tol) (l0 : 1 ≤ ell) (hδ : |δ| ≤ Numerics.sigma) (s1 : Numerics.sigma ≤ 1)
    (ok : ∀ i < blocks + 1, 1 ≤ z2 i ∧ 0 < c2 i ∧ c2 i < Numerics.omega / 2 ∧ cut i ≤ W) (h : total segments + last ≤ 1) :
    ∑ k ∈ rng 2, |∑ b ∈ rng 12, (value 0 (checkpoint 0) k b + δ * psi 0 k b) * window w v s 0 b| ≤ tol + |δ| / 2 := by
  have le i (hi : i < blocks + 1) b (hb : b < 12) : |window w v s i b| ≤ M2 i := by
    obtain ⟨p, q⟩ := m.le (ell * i) _ _ (ok i hi).1 (ok i hi).2.1 (ok i hi).2.2.1
    --> p : ∀ u < 5, |w (ell * i + u)| ≤ bound g2 t2 (ell * i) (z2 i) (c2 i) ∧ |v (ell * i + u)| ≤ bound g2 t2 (ell * i) (z2 i) (c2 i)
    --> q : ∀ k ≤ 4, |s k (ell * i)| ≤ bound g2 t2 (ell * i) (z2 i) (c2 i)
    have up := le_mul_of_one_le_left ((abs_nonneg _).trans (q 0 (by simp))) (Nat.one_le_cast.2 l0)
    --> up : bound g2 t2 (ell * i) (z2 i) (c2 i) ≤ ↑ell * bound g2 t2 (ell * i) (z2 i) (c2 i)
    unfold window
    --> ⊢ |if b < 5 then w (ell * i + b) else if b < 7 then s (2 * (b - 4)) (ell * i) else ↑ell * v (ell * i + (b - 7))| ≤ M2 i
    split_ifs with x y
    --> x : b < 5  ⊢ |w (ell * i + b)| ≤ M2 i
    · exact (p b x).1.trans up
    --> x : ¬b < 5;  y : b < 7  ⊢ |s (2 * (b - 4)) (ell * i)| ≤ M2 i
    · exact (q _ (by omega)).trans up
    --> x : ¬b < 5;  y : ¬b < 7  ⊢ |↑ell * v (ell * i + (b - 7))| ≤ M2 i
    · rw [abs_mul, Nat.abs_cast]
      --> ⊢ ↑ell * |v (ell * i + (b - 7))| ≤ M2 i
      exact mul_le_mul_of_nonneg_left (p _ (by omega)).2 (Nat.cast_nonneg _)
  have term {x y z X Y Z : ℝ} (hx : |x| ≤ X) (hy : |y| ≤ Y) (hz : |z| ≤ Z) :
      |(x + δ * y) * z| ≤ (tol + |δ| / 2) * (Z * (X / tol + 2 * Y)) := by
    have := (abs_nonneg _).trans hx; have := (abs_nonneg _).trans hy; have := (abs_nonneg _).trans hz
    --> this✝¹ : 0 ≤ X;  this✝ : 0 ≤ Y;  this : 0 ≤ Z
    grw [abs_mul, abs_add_le, abs_mul, hx, hy, hz]
    --> ⊢ (X + |δ| * Y) * Z ≤ (tol + |δ| / 2) * (Z * (X / tol + 2 * Y))
    exact (le_add_of_nonneg_right (show 0 ≤ Z * (2 * tol * Y + |δ| * X / 2 / tol) by positivity)).trans_eq (by field_simp; /-> ⊢ Z * ((X + |δ| * Y) * 2 * tol + (Y * 2 ^ 2 * tol ^ 2 + X * |δ|)) = Z * (2 * tol + |δ|) * (X + Y * 2 * tol) -/ ring)
  obtain ⟨G, hG⟩ : ∃ G : ℕ → Pieces → ℝ, ∀ i x,
    G i x = ∑ k ∈ rng 2, |∑ b ∈ rng 12, (value i x k b + δ * psi i k b) * window w v s i b| := ⟨_, fun _ _ => rfl⟩
  have block i (hi : i < blocks + 1) x y : G i x ≤ G (i + 1) y + (tol + |δ| / 2) * blockError i x y (times i y) := by
    rw [hG, hG, blockError, mul_sum, ← sum_add_distrib]
    --> ⊢ ∑ k ∈ rng 2, |∑ b ∈ rng 12, (value i x k b + δ * psi i k b) * window w v s i b| ≤ ∑ x_1 ∈ rng 2, (|∑ b ∈ rng 12, (value (i + 1) y x_1 b + δ * psi (i + 1) x_1 b) * window w v s (i + 1) b| + (tol + |δ| / 2) * ∑ b ∈ rng 12, M2 i * (constantError i x y (times i y) x_1 b / tol + 2 * varyingError i y x_1 b))
    refine sum_le_sum fun k _ => sub_le_iff_le_add'.1 ((abs_sub_abs_le_abs_sub _ _).trans ?_)
    --> k : ℕ;  x✝ : k ∈ rng 2
    --> ⊢ |… - ∑ b ∈ rng 12, (value (i + 1) y k b + δ * psi (i + 1) k b) * window w v s (i + 1) b| ≤ (tol + |δ| / 2) * ∑ b ∈ rng 12, M2 i * (constantError i x y (times i y) k b / tol + 2 * varyingError i y k b)
    rw [abs_sub_comm, sum_congr rfl fun a ha => by rw [transfer m i a (Finset.mem_range.1 ha), mul_sum],
      sum_comm, ← sum_sub_distrib, mul_sum]
    --> ⊢ |∑ x_1 ∈ rng 12, (∑ x ∈ rng 12, (value (i + 1) y k x + δ * psi (i + 1) k x) * (ev (C (entry x x_1)) (↑i) (e2 + δ) * window w v s i x_1) - (value i x k x_1 + δ * psi i k x_1) * window w v s i x_1)| ≤ ∑ i_1 ∈ rng 12, (tol + |δ| / 2) * (M2 i * (constantError i x y (times i y) k i_1 / tol + 2 * varyingError i y k i_1))
    refine abs_sum_le fun b hb => ?_
    --> b : ℕ;  hb : b < 12
    --> ⊢ |∑ x ∈ rng 12, … * (ev (C (entry x b)) (↑i) (e2 + δ) * window w v s i b) - (value i x k b + δ * psi i k b) * window w v s i b| ≤ (tol + |δ| / 2) * (M2 i * (constantError i x y (times i y) k b / tol + 2 * varyingError i y k b))
    obtain ⟨R, r, e⟩ := varying_error hδ s1 i hb y k
    --> R : ℝ;  r : |R| ≤ varyingError i y k b
    --> e : ∑ a ∈ rng 12, (value (i + 1) y k a + δ * psi (i + 1) k a) * ev (C (entry a b)) (↑i) (e2 + δ) = ∑ a ∈ rng 12, value (i + 1) y k a * Numerics.matrix i (entry a b) 0 + δ * (R + psi i k b)
    refine le_trans (le_of_eq (congrArg _ ?_)) (term (constant_error B I g0 (ok i hi).2.2.2 hb x y k) r (le i hi b hb))
    --> ⊢ … = (∑ a ∈ rng 12, value (i + 1) y k a * Numerics.matrix i (entry a b) 0 - value i x k b + δ * R) * window w v s i b
    simp only [← mul_assoc]
    --> ⊢ ∑ x ∈ rng 12, … * ev (C (entry x b)) (↑i) (e2 + δ) * window w v s i b - … = …
    rw [← sum_mul, e]; /-> ⊢ (… + δ * (R + psi i k b)) * window w v s i b - (value i x k b + δ * psi i k b) * window w v s i b = (∑ a ∈ rng 12, value (i + 1) y k a * Numerics.matrix i (entry a b) 0 - value i x k b + δ * R) * window w v s i b -/ ring
  have all n (hn : n ≤ segments) : G 0 (checkpoint 0) ≤ G (levels * n) (checkpoint n) + (tol + |δ| / 2) * total n := by
    induction n with
    --> hn : 0 ≤ segments  ⊢ G 0 (checkpoint 0) ≤ G (levels * 0) (checkpoint 0) + (tol + |δ| / 2) * total 0
    | zero => rw [total]; /-> ⊢ G 0 (checkpoint 0) ≤ G (levels * 0) (checkpoint 0) + (tol + |δ| / 2) * if 0 = 0 then 0 else total (0 - 1) + Numerics.segment (0 - 1) -/ simp
    | succ n ih =>
      --> ih : n ≤ segments → G 0 (checkpoint 0) ≤ G (levels * n) (checkpoint n) + (tol + |δ| / 2) * total n
      --> hn : n + 1 ≤ segments
      --> ⊢ G 0 (checkpoint 0) ≤ G (levels * (n + 1)) (checkpoint (n + 1)) + (tol + |δ| / 2) * total (n + 1)
      obtain ⟨X, Z, e, x0, x1, z⟩ := seg n
      --> X Z : ℕ → Pieces
      --> e : Numerics.segment n = ∑ l ∈ rng levels, blockError (levels * n + l) (X l) (X (l + 1)) (Z l)
      --> x0 : X 0 = checkpoint n;  x1 : X levels = checkpoint (n + 1)
      --> z : ∀ l < levels, Z l = times (levels * n + l) (X (l + 1))
      have part l (hl : l ≤ levels) : G (levels * n) (X 0) ≤ G (levels * n + l) (X l) +
          (tol + |δ| / 2) * ∑ l ∈ rng l, blockError (levels * n + l) (X l) (X (l + 1)) (Z l) := by
        induction l with
        --> hl : 0 ≤ levels  ⊢ G (levels * n) (X 0) ≤ G (levels * n + 0) (X 0) + (tol + |δ| / 2) * ∑ l ∈ rng 0, …
        | zero => simp
        | succ l ih =>
          --> ih : l ≤ levels → G (levels * n) (X 0) ≤ G (levels * n + l) (X l) + (tol + |δ| / 2) * ∑ l ∈ rng l, blockError (levels * n + l) (X l) (X (l + 1)) (Z l)
          --> hl : l + 1 ≤ levels
          --> ⊢ G (levels * n) (X 0) ≤ G (levels * n + (l + 1)) (X (l + 1)) + (tol + |δ| / 2) * ∑ l ∈ rng (l + 1), …
          have : levels * n + levels ≤ blocks := by rw [blocks, ← Nat.mul_succ]; /-> ⊢ levels * n.succ ≤ levels * segments -/ exact Nat.mul_le_mul_left _ hn
          rw [sum_range_succ, z l hl, ← add_assoc]
          --> ⊢ G (levels * n) (X 0) ≤ G (levels * n + l + 1) (X (l + 1)) + (tol + |δ| / 2) * (∑ x ∈ rng l, blockError (levels * n + x) (X x) (X (x + 1)) (Z x) + blockError (levels * n + l) (X l) (X (l + 1)) (times (levels * n + l) (X (l + 1))))
          linarith [ih (by omega), block (levels * n + l) (by omega) (X l) (X (l + 1))]
      have := part levels le_rfl
      --> this : G (levels * n) (X 0) ≤ G (levels * n + levels) (X levels) + (tol + |δ| / 2) * ∑ l ∈ rng levels, blockError (levels * n + l) (X l) (X (l + 1)) (Z l)
      rw [← e, x0, x1] at this
      --> this : G (levels * n) (checkpoint n) ≤ G (levels * n + levels) (checkpoint (n + 1)) + (tol + |δ| / 2) * Numerics.segment n
      rw [total, if_neg n.succ_ne_zero, Nat.add_sub_cancel, Nat.mul_succ]
      --> ⊢ G 0 (checkpoint 0) ≤ G (levels * n + levels) (checkpoint (n + 1)) + (tol + |δ| / 2) * (total n + Numerics.segment n)
      linarith [ih (by omega)]
  have fin : G blocks (checkpoint segments) ≤ (tol + |δ| / 2) * last := by
    rw [hG, last, mul_sum]
    --> ⊢ ∑ k ∈ rng 2, |∑ b ∈ rng 12, (value blocks (checkpoint segments) k b + δ * psi blocks k b) * window w v s blocks b| ≤ ∑ i ∈ rng 2, (tol + |δ| / 2) * ∑ b ∈ rng 12, M2 blocks * (|Numerics.unit blocks * ∑ m ∈ rng W, checkpoint segments i b m * beta m| / tol + 2 * |psi blocks i b|)
    refine sum_le_sum fun k _ => ?_
    --> k : ℕ;  x✝ : k ∈ rng 2
    --> ⊢ … ≤ (tol + |δ| / 2) * ∑ b ∈ rng 12, M2 blocks * (|Numerics.unit blocks * ∑ m ∈ rng W, checkpoint segments k b m * beta m| / tol + 2 * |psi blocks k b|)
    rw [mul_sum]
    --> ⊢ … ≤ ∑ i ∈ rng 12, (tol + |δ| / 2) * (M2 blocks * (|Numerics.unit blocks * ∑ m ∈ rng W, checkpoint segments k i m * beta m| / tol + 2 * |psi blocks k i|))
    exact abs_sum_le fun b hb => term le_rfl le_rfl (le _ (by omega) b hb)
  have := all segments le_rfl
  --> this : G 0 (checkpoint 0) ≤ G (levels * segments) (checkpoint segments) + (tol + |δ| / 2) * total segments
  rw [← blocks] at this
  --> this : G 0 (checkpoint 0) ≤ G blocks (checkpoint segments) + (tol + |δ| / 2) * total segments
  rw [← hG]
  --> ⊢ G 0 (checkpoint 0) ≤ tol + |δ| / 2
  linear_combination this + fin + (tol + |δ| / 2) * h

/-- The bootstrap's bound on the mean square distance in the ground state. -/
theorem mean_square (facts : Facts) (seg : ∀ s, IsSegment s (Numerics.segment s))
    (ha1 : a1 = g1 ^ 2 * t1 ^ 4 / Numerics.omega ^ 2) (hb1 : b1 = g1 ^ 3 * t1 ^ 3 / Numerics.omega ^ 2)
    (ha2 : a2 = g2 ^ 2 * t2 ^ 4 / Numerics.omega ^ 2) (hb2 : b2 = g2 ^ 3 * t2 ^ 3 / Numerics.omega ^ 2)
    {E : ℝ} {f g : ℝ → ℝ} (G : Ground Numerics.omega 1 E f g) (N : mean f (· ^ 2) = 1) :
    |(g2 * t2) ^ 2 * mean f (· ^ 4) - ∑ m ∈ rng W, target m * beta m| ≤ 1 / 2 ^ accuracy := by
  obtain ⟨⟨R0, μ0, hμ⟩, ⟨lo, hi⟩, ok1, ⟨P2, n1⟩, n2, near, ok2, I, tot, acc, ⟨G1, T1, G2, T2, w1, w2, g0, B, t0, s1, l0, W0⟩, -⟩ := facts
  --> R0 : 0 < radius;  μ0 : 0 < repulsion
  --> hμ : omega ^ 2 * (3 * omega / 4 + repulsion / 2) ≤ repulsion ^ 4
  --> lo : Elo ≤ 2 / radius - 1 / (omega ^ 2 * radius ^ 4);  hi : 3 * (omega + repulsion) / 2 ≤ Ehi
  --> ok1 : ∀ n < N1 + 5, 1 ≤ z1 n ∧ 0 < c1 n ∧ c1 n < omega / 2;  P2 : 2 ≤ P1
  --> n1 : narrowing 2 (max (scale1 * Ehi - e1) (e1 - scale1 * Elo)) width1 < 1
  --> n2 : narrowing 1 width1 width2 < 1
  --> near : scale2 / scale1 * width2 + |scale2 / scale1 * e1 - e2| ≤ sigma
  --> ok2 : ∀ i < blocks + 1, 1 ≤ z2 i ∧ 0 < c2 i ∧ c2 i < omega / 2 ∧ cut i ≤ W
  --> I : ∀ n < 2 * group, ∀ m < points, ∑ r ∈ rng points, inverse n r * node r m = if n = m then divisor else 0
  --> tot : total segments + last ≤ 1;  acc : tol / Numerics.unit 0 ≤ 1 / 2 ^ accuracy;  G1 : 1 ≤ g1
  --> T1 : 0 < t1;  G2 : 1 ≤ g2;  T2 : 0 < t2;  w1 : 0 < width1;  w2 : 0 < width2;  g0 : 0 < group
  --> B : 1 ≤ base;  t0 : 0 < tol;  s1 : sigma ≤ 1;  l0 : 1 ≤ ell;  W0 : 0 < W
  obtain ⟨E0, El, Eh⟩ := G.window N R0 μ0 hμ
  --> E0 : 0 ≤ E;  El : 2 / radius - 1 / (omega ^ 2 * radius ^ 4) ≤ E;  Eh : E ≤ 3 * (omega + repulsion) / 2
  have w0 := G.w0
  --> w0 : 0 < omega
  have S1 : 0 < scale1 := by unfold scale1; /-> ⊢ 0 < 4 * (g1 * t1) ^ 2 / omega ^ 2 -/ positivity
  have S2 : 0 < scale2 := by unfold scale2; /-> ⊢ 0 < 4 * (g2 * t2) ^ 2 / omega ^ 2 -/ positivity
  obtain ⟨w, v, s, m⟩ := G.moments N E0 (Eh.trans hi) G1 T1 ha1 hb1
  --> w v : ℕ → ℝ;  s : ℕ → ℕ → ℝ
  --> m : Moments g1 a1 b1 t1 (4 * (g1 * t1) ^ 2 / omega ^ 2 * E) (mean f fun x => x ^ 4) w v s
  rw [← scale1, ← add_sub_cancel e1 (scale1 * E)] at m
  --> m : Moments g1 a1 b1 t1 (e1 + (scale1 * E - e1)) (mean f fun x => x ^ 4) w v s
  have first := narrow m (one_pos.trans_le G1) ok1 P2 w1 n1 (max_le_max
    (sub_le_sub_right (mul_le_mul_of_nonneg_left (Eh.trans hi) S1.le) _)
    ((neg_sub _ _).trans_le (sub_le_sub_left (mul_le_mul_of_nonneg_left (lo.trans El) S1.le) _)))
  --> first : |scale1 * E - e1| ≤ width1
  have second := narrow m (one_pos.trans_le G1) ok1 (one_le_two.trans P2) w2 n2 first
  --> second : |scale1 * E - e1| ≤ width2
  have third : |scale2 * E - e2| ≤ Numerics.sigma := by
    have := mul_le_mul_of_nonneg_left second (abs_nonneg (scale2 / scale1))
    --> this : |scale2 / scale1| * |scale1 * E - e1| ≤ |scale2 / scale1| * width2
    rw [← abs_mul, abs_of_pos (div_pos S2 S1)] at this
    --> this : |scale2 / scale1 * (scale1 * E - e1)| ≤ scale2 / scale1 * width2
    refine le_trans (le_of_eq (congrArg _ ?_)) (((abs_add_le _ _).trans (add_le_add this le_rfl)).trans near)
    --> ⊢ scale2 * E - e2 = scale2 / scale1 * (scale1 * E - e1) + (scale2 / scale1 * e1 - e2)
    field_simp; /-> ⊢ (scale2 * E - e2) * scale1 = scale2 * (E * scale1 - e1) + (scale2 * e1 - e2 * scale1) -/ ring
  obtain ⟨w, v, s, m⟩ := G.moments N E0 (Eh.trans hi) G2 T2 ha2 hb2
  --> m✝ : Moments g1 a1 b1 t1 (e1 + (scale1 * E - e1)) (mean f fun x => x ^ 4) w✝ v✝ s✝
  --> m : Moments g2 a2 b2 t2 (4 * (g2 * t2) ^ 2 / omega ^ 2 * E) (mean f fun x => x ^ 4) w v s
  rw [← scale2, ← add_sub_cancel e2 (scale2 * E)] at m
  --> m : Moments g2 a2 b2 t2 (e2 + (scale2 * E - e2)) (mean f fun x => x ^ 4) w v s
  have := chain m seg B I g0 t0 l0 third s1 ok2 tot
  --> this : ∑ k ∈ rng 2, |∑ b ∈ rng 12, (value 0 (checkpoint 0) k b + (scale2 * E - e2) * psi 0 k b) * window w v s 0 b| ≤ tol + |scale2 * E - e2| / 2
  generalize scale2 * E - e2 = δ at this
  --> δ : ℝ
  --> this : ∑ k ∈ rng 2, |∑ b ∈ rng 12, (value 0 (checkpoint 0) k b + δ * psi 0 k b) * window w v s 0 b| ≤ tol + |δ| / 2
  have A : ∑ b ∈ rng 12, (value 0 (checkpoint 0) 0 b + δ * psi 0 0 b) * window w v s 0 b = δ := by
    simp [sum_range_succ, value, checkpoint, psi, window, m.one]
  have C : ∑ b ∈ rng 12, (value 0 (checkpoint 0) 1 b + δ * psi 0 1 b) * window w v s 0 b =
      Numerics.unit 0 * ((g2 * t2) ^ 2 * mean f (· ^ 4) - ∑ m ∈ rng W, target m * beta m) := by
    simp [sum_range_succ, value, checkpoint, psi, window, m.one, m.square, W0, show beta 0 = 1 from pow_zero _]
    --> ⊢ -(Numerics.unit 0 * ∑ x ∈ rng W, target x * beta x) + Numerics.unit 0 * … = Numerics.unit 0 * (((g2 * t2) ^ 2 * mean f fun x => x ^ 4) - ∑ m ∈ rng W, target m * beta m)
    ring
  rw [sum_range_succ, sum_range_one, A, C, abs_mul, abs_of_pos (unit_pos 0)] at this
  --> this : |δ| + Numerics.unit 0 * |((g2 * t2) ^ 2 * mean f fun x => x ^ 4) - ∑ m ∈ rng W, target m * beta m| ≤ tol + |δ| / 2
  refine le_trans ((le_div_iff₀' (unit_pos 0)).2 ?_) acc
  --> ⊢ Numerics.unit 0 * |((g2 * t2) ^ 2 * mean f fun x => x ^ 4) - ∑ m ∈ rng W, target m * beta m| ≤ tol
  linarith only [this, abs_nonneg δ]

def assemble (B : ℕ) (d : ℕ → ℕ) : ℕ → ℕ
  | 0 => 0
  | n + 1 => (assemble B d n + d n) * B

lemma assemble_eq {B : ℕ} (B0 : 0 < B) (hB : base = B) {d : ℕ → ℕ} (hd : ∀ m, target m = d m) (n : ℕ) :
    ∑ m ∈ rng n, target m * beta m = assemble B d n / (B ^ n : ℕ) := by
  induction n with
  --> ⊢ ∑ m ∈ rng 0, target m * beta m = ↑(assemble B d 0) / ↑(B ^ 0)
  | zero => simp [assemble]
  --> ih : ∑ m ∈ rng n, target m * beta m = ↑(assemble B d n) / ↑(B ^ n)
  --> ⊢ ∑ m ∈ rng (n + 1), target m * beta m = ↑(assemble B d (n + 1)) / ↑(B ^ (n + 1))
  | succ n ih => rw [sum_range_succ, ih, hd, beta, hB, assemble, one_div_pow]; push_cast; field_simp; /-> ⊢ (↑(assemble B d n) + ↑(d n)) * ↑B ^ (n + 1) = ↑B ^ n * (↑(assemble B d n) + ↑(d n)) * ↑B -/ ring

/-- Compares the decimals `b / T` and `c / T` with the bounds `H / D ± 1 / A` on the mean square, whose free value is `p / q`. -/
def compares (H D A T p q b c : ℕ) : Bool :=
  Nat.blt 0 D && Nat.blt 0 A && Nat.blt 0 q && Nat.blt b T && Nat.blt c T &&
    Nat.blt ((T + b) * (p * D * A) + (T - b) * (q * D)) ((T - b) * (q * H * A)) &&
    Nat.blt ((T - c) * (q * (H * A + D))) ((T + c) * (p * D * A))

theorem finish {H D a n p q b c : ℕ} {τ : ℝ} (w0 : 0 < frequency) (τ0 : 0 < τ) (free : τ * (3 / frequency) = p / q)
    (h : ∀ E f g, Ground frequency 1 E f g → mean f (· ^ 2) = 1 → |τ * mean f (· ^ 4) - H / D| ≤ 1 / 2 ^ a)
    (k : compares H D (2 ^ a) (10 ^ n) p q b c = true) :
    Claim (OfScientific.ofScientific b true n) ∧ ¬Claim (OfScientific.ofScientific c true n) := by
  have sci (b : ℕ) : (OfScientific.ofScientific b true n : ℝ) = b / (10 ^ n : ℕ) := by
    rw [NNRatCast.ofScientific_eq_ite]; /-> ⊢ ↑(if true = true then NNRat.divNat b (10 ^ n) else ↑(b * 10 ^ n)) = ↑b / ↑(10 ^ n) -/ simp [NNRat.divNat_eq_div]
  rw [show (2 : ℝ) ^ a = (2 ^ a : ℕ) by simp] at h
  --> h : ∀ (E : ℝ) (f g : ℝ → ℝ), Ground frequency 1 E f g → (mean f fun x => x ^ 2) = 1 → … ≤ 1 / ↑(2 ^ a)
  rw [sci, sci]
  --> ⊢ Claim (↑b / ↑(10 ^ n)) ∧ ¬Claim (↑c / ↑(10 ^ n))
  generalize 2 ^ a = A, 10 ^ n = T at *
  --> A T : ℕ
  --> h : ∀ (E : ℝ) (f g : ℝ → ℝ), Ground frequency 1 E f g → (mean f fun x => x ^ 2) = 1 → … ≤ 1 / ↑A
  --> k : compares H D A T p q b c = true;  sci : ∀ (b : ℕ), OfScientific.ofScientific b true n = ↑b / ↑T
  --> ⊢ Claim (↑b / ↑T) ∧ ¬Claim (↑c / ↑T)
  simp only [compares, Bool.and_eq_true, Nat.blt_eq, and_assoc] at k
  --> k : 0 < D ∧ 0 < A ∧ 0 < q ∧ b < T ∧ c < T ∧ (T + b) * (p * D * A) + (T - b) * (q * D) < (T - b) * (q * H * A) ∧ (T - c) * (q * (H * A + D)) < (T + c) * (p * D * A)
  obtain ⟨D0, A0, q0, hb, hc, x, y⟩ := k
  --> D0 : 0 < D;  A0 : 0 < A;  q0 : 0 < q;  hb : b < T;  hc : c < T
  --> x : (T + b) * (p * D * A) + (T - b) * (q * D) < (T - b) * (q * H * A)
  --> y : (T - c) * (q * (H * A + D)) < (T + c) * (p * D * A)
  have T0 : 0 < T := by omega
  rw [← Nat.cast_lt (α := ℝ)] at x y
  --> x : ↑((T + b) * (p * D * A) + (T - b) * (q * D)) < ↑((T - b) * (q * H * A))
  --> y : ↑((T - c) * (q * (H * A + D))) < ↑((T + c) * (p * D * A))
  push_cast [hb.le, hc.le] at x y
  --> x : (↑T + ↑b) * (↑p * ↑D * ↑A) + (↑T - ↑b) * (↑q * ↑D) < (↑T - ↑b) * (↑q * ↑H * ↑A)
  --> y : (↑T - ↑c) * (↑q * (↑H * ↑A + ↑D)) < (↑T + ↑c) * (↑p * ↑D * ↑A)
  refine claims (m := p / q / τ) (lo := (H / D - 1 / A) / τ) (hi := (H / D + 1 / A) / τ) w0
    (div_le_one_of_le₀ (Nat.cast_le.2 hb.le) (by positivity)) (div_le_one_of_le₀ (Nat.cast_le.2 hc.le) (by positivity))
    (fun E f g G N => by rw [G.centre N, ← free]; field_simp) (fun E f g G N => ?_) ?_ ?_
  --> E : ℝ;  f g : ℝ → ℝ;  G : Ground frequency 1 E f g;  N : (mean f fun x => x ^ 2) = 1
  --> ⊢ ((↑H / ↑D - 1 / ↑A) / τ ≤ mean f fun x => x ^ 4) ∧ (mean f fun x => x ^ 4) ≤ (↑H / ↑D + 1 / ↑A) / τ
  · have := abs_le.1 (h E f g G N)
    --> this : -(1 / ↑A) ≤ (τ * mean f fun x => x ^ 4) - ↑H / ↑D ∧ (τ * mean f fun x => x ^ 4) - ↑H / ↑D ≤ 1 / ↑A
    rw [div_le_iff₀ τ0, le_div_iff₀ τ0]
    --> ⊢ ↑H / ↑D - 1 / ↑A ≤ (mean f fun x => x ^ 4) * τ ∧ (mean f fun x => x ^ 4) * τ ≤ ↑H / ↑D + 1 / ↑A
    constructor <;> linarith
  --> ⊢ (1 + ↑b / ↑T) * (↑p / ↑q / τ) < (1 - ↑b / ↑T) * ((↑H / ↑D - 1 / ↑A) / τ)
  · field_simp; /-> ⊢ (↑T + ↑b) * ↑p * ↑D * ↑A < ↑q * (↑T - ↑b) * (↑H * ↑A - ↑D) -/ linarith
  --> ⊢ (1 - ↑c / ↑T) * ((↑H / ↑D + 1 / ↑A) / τ) < (1 + ↑c / ↑T) * (↑p / ↑q / τ)
  · field_simp; /-> ⊢ (↑T - ↑c) * (↑H * ↑A + ↑D) * ↑q < ↑D * ↑A * (↑T + ↑c) * ↑p -/ linarith

end

/-! ## The parts that depend on the certificate's sizes -/

section
open Numerics

lemma below_succ {p : ℕ → Prop} (n : ℕ) (h : ∀ l < n, p l) (k : p n) : ∀ l < n + 1, p l :=
  Nat.forall_lt_succ_right.2 ⟨h, k⟩

lemma segment_shape (s : ℕ) (x0 x1 x2 x3 x4 x5 x6 x7 x8 x9 x10 x11 x12 x13 x14 x15 x16 x17 x18 x19 x20 x21 x22 x23 x24 x25 x26 x27 x28 x29 x30 x31 x32 x33 x34 x35 x36 x37 x38 x39 x40 x41 x42 x43 x44 x45 x46 x47 x48 x49 x50 x51 x52 x53 x54 x55 x56 x57 x58 x59 x60 x61 x62 x63 x64 x65 x66 x67 x68 x69 x70 x71 x72 x73 x74 x75 x76 x77 x78 x79 x80 x81 x82 x83 x84 x85 x86 x87 x88 x89 x90 x91 x92 x93 x94 x95 x96 x97 x98 x99 x100 x101 x102 x103 x104 x105 x106 x107 x108 x109 x110 x111 x112 x113 x114 x115 x116 w0 w1 w2 w3 w4 w5 w6 w7 w8 w9 w10 w11 w12 w13 w14 w15 w16 w17 w18 w19 w20 w21 w22 w23 w24 w25 w26 w27 w28 w29 w30 w31 w32 w33 w34 w35 w36 w37 w38 w39 w40 w41 w42 w43 w44 w45 w46 w47 w48 w49 w50 w51 w52 w53 w54 w55 w56 w57 w58 w59 w60 w61 w62 w63 w64 w65 w66 w67 w68 w69 w70 w71 w72 w73 w74 w75 w76 w77 w78 w79 w80 w81 w82 w83 w84 w85 w86 w87 w88 w89 w90 w91 w92 w93 w94 w95 w96 w97 w98 w99 w100 w101 w102 w103 w104 w105 w106 w107 w108 w109 w110 w111 w112 w113 w114 w115 : Pieces)
    (first : x0 = checkpoint s) (final : x116 = checkpoint (s + 1))
    (h0 : w0 = times (levels * s + 0) x1)
    (h1 : w1 = times (levels * s + 1) x2)
    (h2 : w2 = times (levels * s + 2) x3)
    (h3 : w3 = times (levels * s + 3) x4)
    (h4 : w4 = times (levels * s + 4) x5)
    (h5 : w5 = times (levels * s + 5) x6)
    … (109 more lines like those above)
    (h115 : w115 = times (levels * s + 115) x116)
    (X Z : ℕ → Pieces) (hX : X = fun l v b m => (if l < 58 then (if l < 29 then (if l < 14 then (if l < 7 then (if l < 3 then (if l < 1 then x0 v b m else (if l < 2 then x1 v b m else x2 v b m)) else (if l < 5 then (if l < 4 then x3 v b m else x4 v b m) else (if l < 6 then x5 v b m else x6 v b m))) else (if l < 10 then (if l < 8 then x7 v b m else (if l < 9 then x8 v b m else x9 v b m)) else (if l < 12 then (if l < 11 then x10 v b m else x11 v b m) else (if l < 13 then x12 v b m else x13 v b m)))) else (if l < 21 then (if l < 17 then (if l < 15 then x14 v b m else (if l < 16 then x15 v b m els … (6917 more characters)
    IsSegment s (∑ l ∈ Finset.range levels, blockError (levels * s + l) (X l) (X (l + 1)) (Z l)) := by
  have k0 : ∀ l < 0, Z l = times (levels * s + l) (X (l + 1)) := fun _ h => absurd h (Nat.not_lt_zero _)
  have k1 := below_succ 0 k0 ((show Z 0 = w0 by rw [hZ]; rfl).trans (h0.trans (congrArg _ (show x1 = X 1 by rw [hX]; rfl))))
  have k2 := below_succ 1 k1 ((show Z 1 = w1 by rw [hZ]; rfl).trans (h1.trans (congrArg _ (show x2 = X 2 by rw [hX]; rfl))))
  have k3 := below_succ 2 k2 ((show Z 2 = w2 by rw [hZ]; rfl).trans (h2.trans (congrArg _ (show x3 = X 3 by rw [hX]; rfl))))
  have k4 := below_succ 3 k3 ((show Z 3 = w3 by rw [hZ]; rfl).trans (h3.trans (congrArg _ (show x4 = X 4 by rw [hX]; rfl))))
  have k5 := below_succ 4 k4 ((show Z 4 = w4 by rw [hZ]; rfl).trans (h4.trans (congrArg _ (show x5 = X 5 by rw [hX]; rfl))))
  have k6 := below_succ 5 k5 ((show Z 5 = w5 by rw [hZ]; rfl).trans (h5.trans (congrArg _ (show x6 = X 6 by rw [hX]; rfl))))
  … (109 more lines like those above)
  have k116 := below_succ 115 k115 ((show Z 115 = w115 by rw [hZ]; rfl).trans (h115.trans (congrArg _ (show x116 = X 116 by rw [hX]; rfl))))
  exact ⟨X, Z, rfl, Eq.trans (by rw [hX]; rfl) first, Eq.trans (by rw [hX]; rfl) final, k116⟩

theorem is_segment (s : ℕ) : IsSegment s (Numerics.segment s) := by
  delta Numerics.segment
  extract_lets -merge T U x0 x116 y115 p115 w115 h115 o115 x115 y114 p114 w114 h114 o114 x114 y113 p113 w113 h113 o113 x113 y112 p112 w112 h112 o112 x112 y111 p111 w111 h111 o111 x111 y110 p110 w110 h110 o110 x110 y109 p109 w109 h109 o109 x109 y108 p108 w108 h108 o108 x108 y107 p107 w107 h107 o107 x107 y106 p106 w106 h106 o106 x106 y105 p105 w105 h105 o105 x105 y104 p104 w104 h104 o104 x104 y103 p103 w103 h103 o103 x103 y102 p102 w102 h102 o102 x102 y101 p101 w101 h101 o101 x101 y100 p100 w100 h100 o100 x100 y99 p99 w99 h99 o99 x99 y98 p98 w98 h98 o98 x98 y97 p97 w97 h97 o97 x97 y96 p96 w96 h96 o96 x96 y95 p95 w95 h95 o95 x95 y94 p94 w94 h94 o94 x94 y93 p93 w93 h93 o93 x93 y92 p92 w92 h92 o92 x92 y91 p91 w91 h91 o91 x91 y90 p90 w90 h90 o90 x90 y89 p89 w89 h89 o89 x89 y88 p88 w88 h88 o88 x88 y87 p87 w87 h87 o87 x87 y86 p86 w86 h86 o86 x86 y85 p85 w85 h85 o85 x85 y84 p84 w84 h84 o84 x84 y83 p83 w83 h83 o83 x83 y82 p82 w82 h82 o82 x82 y81 p81 w81 h81 o81 x81 y80 p80 w80 h80 o80 x80 y79 p79 w79 h79 o79 x79 y78 p78 w78 h78 o78 x78 y77 p77 w77 h77 o77 x77 y76 p76 w76 h76 o76 x76 y75 p75 w75 h75 o75 x75 y74 p74 w74 h74 o74 x74 y73 p73 w73 h73 o73 x73 y72 p72 w72 h72 o72 x72 y71 p71 w71 h71 o71 x71 y70 p70 w70 h70 o70 x70 y69 p69 w69 h69 o69 x69 y68 p68 w68 h68 o68 x68 y67 p67 w67 h67 o67 x67 y66 p66 w66 h66 o66 x66 y65 p65 w65 h65 o65 x65 y64 p64 w64 h64 o64 x64 y63 p63 w63 h63 o63 x63 y62 p62 w62 h62 o62 x62 y61 p61 w61 h61 o61 x61 y60 p60 w60 h60 o60 x60 y59 p59 w59 h59 o59 x59 y58 p58 w58 h58 o58 x58 y57 p57 w57 h57 o57 x57 y56 p56 w56 h56 o56 x56 y55 p55 w55 h55 o55 x55 y54 p54 w54 h54 o54 x54 y53 p53 w53 h53 o53 x53 y52 p52 w52 h52 o52 x52 y51 p51 w51 h51 o51 x51 y50 p50 w50 h50 o50 x50 y49 p49 w49 h49 o49 x49 y48 p48 w48 h48 o48 x48 y47 p47 w47 h47 o47 x47 y46 p46 w46 h46 o46 x46 y45 p45 w45 h45 o45 x45 y44 p44 w44 h44 o44 x44 y43 p43 w43 h43 o43 x43 y42 p42 w42 h42 o42 x42 y41 p41 w41 h41 o41 x41 y40 p40 w40 h40 o40 x40 y39 p39 w39 h39 o39 x39 y38 p38 w38 h38 o38 x38 y37 p37 w37 h37 o37 x37 y36 p36 w36 h36 o36 x36 y35 p35 w35 h35 o35 x35 y34 p34 w34 h34 o34 x34 y33 p33 w33 h33 o33 x33 y32 p32 w32 h32 o32 x32 y31 p31 w31 h31 o31 x31 y30 p30 w30 h30 o30 x30 y29 p29 w29 h29 o29 x29 y28 p28 w28 h28 o28 x28 y27 p27 w27 h27 o27 x27 y26 p26 w26 h26 o26 x26 y25 p25 w25 h25 o25 x25 y24 p24 w24 h24 o24 x24 y23 p23 w23 h23 o23 x23 y22 p22 w22 h22 o22 x22 y21 p21 w21 h21 o21 x21 y20 p20 w20 h20 o20 x20 y19 p19 w19 h19 o19 x19 y18 p18 w18 h18 o18 x18 y17 p17 w17 h17 o17 x17 y16 p16 w16 h16 o16 x16 y15 p15 w15 h15 o15 x15 y14 p14 w14 h14 o14 x14 y13 p13 w13 h13 o13 x13 y12 p12 w12 h12 o12 x12 y11 p11 w11 h11 o11 x11 y10 p10 w10 h10 o10 x10 y9 p9 w9 h9 o9 x9 y8 p8 w8 h8 o8 x8 y7 p7 w7 h7 o7 x7 y6 p6 w6 h6 o6 x6 y5 p5 w5 h5 o5 x5 y4 p4 w4 h4 o4 x4 y3 p3 w3 h3 o3 x3 y2 p2 w2 h2 o2 x2 y1 p1 w1 h1 o1 x1 y0 p0 w0 X Z
  --> T : ℕ → ℕ → ℕ → ℝ;  U : ℕ → ℕ → ℕ → ℕ → ℝ;  x0 x116 : ℕ → ℕ → ℕ → ℝ;  y115 p115 : ℕ → ℕ → ℕ → ℕ → ℝ
  --> w115 h115 o115 x115 : ℕ → ℕ → ℕ → ℝ;  y114 p114 : ℕ → ℕ → ℕ → ℕ → ℝ
  --> w114 h114 o114 x114 : ℕ → ℕ → ℕ → ℝ;  y113 p113 : ℕ → ℕ → ℕ → ℕ → ℝ
  --> w113 h113 o113 x113 : ℕ → ℕ → ℕ → ℝ;  y112 p112 : ℕ → ℕ → ℕ → ℕ → ℝ
  --> w112 h112 o112 x112 : ℕ → ℕ → ℕ → ℝ;  y111 p111 : ℕ → ℕ → ℕ → ℕ → ℝ
  --> w111 h111 o111 x111 : ℕ → ℕ → ℕ → ℝ;  y110 p110 : ℕ → ℕ → ℕ → ℕ → ℝ
  --> w110 h110 o110 x110 : ℕ → ℕ → ℕ → ℝ;  y109 p109 : ℕ → ℕ → ℕ → ℕ → ℝ
  --> w109 h109 o109 x109 : ℕ → ℕ → ℕ → ℝ;  y108 p108 : ℕ → ℕ → ℕ → ℕ → ℝ
  --> w108 h108 o108 x108 : ℕ → ℕ → ℕ → ℝ;  y107 p107 : ℕ → ℕ → ℕ → ℕ → ℝ
  --> w107 h107 o107 x107 : ℕ → ℕ → ℕ → ℝ;  y106 p106 : ℕ → ℕ → ℕ → ℕ → ℝ
  --> w106 h106 o106 x106 : ℕ → ℕ → ℕ → ℝ;  y105 p105 : ℕ → ℕ → ℕ → ℕ → ℝ
  --> w105 h105 o105 x105 : ℕ → ℕ → ℕ → ℝ;  y104 p104 : ℕ → ℕ → ℕ → ℕ → ℝ
  --> w104 h104 o104 x104 : ℕ → ℕ → ℕ → ℝ;  y103 p103 : ℕ → ℕ → ℕ → ℕ → ℝ
  --> w103 h103 o103 x103 : ℕ → ℕ → ℕ → ℝ;  y102 p102 : ℕ → ℕ → ℕ → ℕ → ℝ
  --> w102 h102 o102 x102 : ℕ → ℕ → ℕ → ℝ;  y101 p101 : ℕ → ℕ → ℕ → ℕ → ℝ
  --> w101 h101 o101 x101 : ℕ → ℕ → ℕ → ℝ;  y100 p100 : ℕ → ℕ → ℕ → ℕ → ℝ
  --> w100 h100 o100 x100 : ℕ → ℕ → ℕ → ℝ;  y99 p99 : ℕ → ℕ → ℕ → ℕ → ℝ;  w99 h99 o99 x99 : ℕ → ℕ → ℕ → ℝ
  --> y98 p98 : ℕ → ℕ → ℕ → ℕ → ℝ;  w98 h98 o98 x98 : ℕ → ℕ → ℕ → ℝ;  y97 p97 : ℕ → ℕ → ℕ → ℕ → ℝ
  --> w97 h97 o97 x97 : ℕ → ℕ → ℕ → ℝ;  y96 p96 : ℕ → ℕ → ℕ → ℕ → ℝ;  w96 h96 o96 x96 : ℕ → ℕ → ℕ → ℝ
  --> y95 p95 : ℕ → ℕ → ℕ → ℕ → ℝ;  w95 h95 o95 x95 : ℕ → ℕ → ℕ → ℝ;  y94 p94 : ℕ → ℕ → ℕ → ℕ → ℝ
  --> w94 h94 o94 x94 : ℕ → ℕ → ℕ → ℝ;  y93 p93 : ℕ → ℕ → ℕ → ℕ → ℝ;  w93 h93 o93 x93 : ℕ → ℕ → ℕ → ℝ
  --> y92 p92 : ℕ → ℕ → ℕ → ℕ → ℝ;  w92 h92 o92 x92 : ℕ → ℕ → ℕ → ℝ;  y91 p91 : ℕ → ℕ → ℕ → ℕ → ℝ
  --> w91 h91 o91 x91 : ℕ → ℕ → ℕ → ℝ;  y90 p90 : ℕ → ℕ → ℕ → ℕ → ℝ;  w90 h90 o90 x90 : ℕ → ℕ → ℕ → ℝ
  --> y89 p89 : ℕ → ℕ → ℕ → ℕ → ℝ;  w89 h89 o89 x89 : ℕ → ℕ → ℕ → ℝ;  y88 p88 : ℕ → ℕ → ℕ → ℕ → ℝ
  --> w88 h88 o88 x88 : ℕ → ℕ → ℕ → ℝ;  y87 p87 : ℕ → ℕ → ℕ → ℕ → ℝ;  w87 h87 o87 x87 : ℕ → ℕ → ℕ → ℝ
  --> y86 p86 : ℕ → ℕ → ℕ → ℕ → ℝ;  w86 h86 o86 x86 : ℕ → ℕ → ℕ → ℝ;  y85 p85 : ℕ → ℕ → ℕ → ℕ → ℝ
  --> w85 h85 o85 x85 : ℕ → ℕ → ℕ → ℝ;  y84 p84 : ℕ → ℕ → ℕ → ℕ → ℝ;  w84 h84 o84 x84 : ℕ → ℕ → ℕ → ℝ
  --> y83 p83 : ℕ → ℕ → ℕ → ℕ → ℝ;  w83 h83 o83 x83 : ℕ → ℕ → ℕ → ℝ;  y82 p82 : ℕ → ℕ → ℕ → ℕ → ℝ
  --> w82 h82 o82 x82 : ℕ → ℕ → ℕ → ℝ;  y81 p81 : ℕ → ℕ → ℕ → ℕ → ℝ;  w81 h81 o81 x81 : ℕ → ℕ → ℕ → ℝ
  --> y80 p80 : ℕ → ℕ → ℕ → ℕ → ℝ;  w80 h80 o80 x80 : ℕ → ℕ → ℕ → ℝ;  y79 p79 : ℕ → ℕ → ℕ → ℕ → ℝ
  --> w79 h79 o79 x79 : ℕ → ℕ → ℕ → ℝ;  y78 p78 : ℕ → ℕ → ℕ → ℕ → ℝ;  w78 h78 o78 x78 : ℕ → ℕ → ℕ → ℝ
  --> y77 p77 : ℕ → ℕ → ℕ → ℕ → ℝ;  w77 h77 o77 x77 : ℕ → ℕ → ℕ → ℝ;  y76 p76 : ℕ → ℕ → ℕ → ℕ → ℝ
  --> w76 h76 o76 x76 : ℕ → ℕ → ℕ → ℝ;  y75 p75 : ℕ → ℕ → ℕ → ℕ → ℝ;  w75 h75 o75 x75 : ℕ → ℕ → ℕ → ℝ
  --> y74 p74 : ℕ → ℕ → ℕ → ℕ → ℝ;  w74 h74 o74 x74 : ℕ → ℕ → ℕ → ℝ;  y73 p73 : ℕ → ℕ → ℕ → ℕ → ℝ
  --> w73 h73 o73 x73 : ℕ → ℕ → ℕ → ℝ;  y72 p72 : ℕ → ℕ → ℕ → ℕ → ℝ;  w72 h72 o72 x72 : ℕ → ℕ → ℕ → ℝ
  --> y71 p71 : ℕ → ℕ → ℕ → ℕ → ℝ;  w71 h71 o71 x71 : ℕ → ℕ → ℕ → ℝ;  y70 p70 : ℕ → ℕ → ℕ → ℕ → ℝ
  --> w70 h70 o70 x70 : ℕ → ℕ → ℕ → ℝ;  y69 p69 : ℕ → ℕ → ℕ → ℕ → ℝ;  w69 h69 o69 x69 : ℕ → ℕ → ℕ → ℝ
  --> y68 p68 : ℕ → ℕ → ℕ → ℕ → ℝ;  w68 h68 o68 x68 : ℕ → ℕ → ℕ → ℝ;  y67 p67 : ℕ → ℕ → ℕ → ℕ → ℝ
  --> w67 h67 o67 x67 : ℕ → ℕ → ℕ → ℝ;  y66 p66 : ℕ → ℕ → ℕ → ℕ → ℝ;  w66 h66 o66 x66 : ℕ → ℕ → ℕ → ℝ
  --> y65 p65 : ℕ → ℕ → ℕ → ℕ → ℝ;  w65 h65 o65 x65 : ℕ → ℕ → ℕ → ℝ;  y64 p64 : ℕ → ℕ → ℕ → ℕ → ℝ
  --> w64 h64 o64 x64 : ℕ → ℕ → ℕ → ℝ;  y63 p63 : ℕ → ℕ → ℕ → ℕ → ℝ;  w63 h63 o63 x63 : ℕ → ℕ → ℕ → ℝ
  --> y62 p62 : ℕ → ℕ → ℕ → ℕ → ℝ;  w62 h62 o62 x62 : ℕ → ℕ → ℕ → ℝ;  y61 p61 : ℕ → ℕ → ℕ → ℕ → ℝ
  --> w61 h61 o61 x61 : ℕ → ℕ → ℕ → ℝ;  y60 p60 : ℕ → ℕ → ℕ → ℕ → ℝ;  w60 h60 o60 x60 : ℕ → ℕ → ℕ → ℝ
  --> y59 p59 : ℕ → ℕ → ℕ → ℕ → ℝ;  w59 h59 o59 x59 : ℕ → ℕ → ℕ → ℝ;  y58 p58 : ℕ → ℕ → ℕ → ℕ → ℝ
  --> w58 h58 o58 x58 : ℕ → ℕ → ℕ → ℝ;  y57 p57 : ℕ → ℕ → ℕ → ℕ → ℝ;  w57 h57 o57 x57 : ℕ → ℕ → ℕ → ℝ
  --> y56 p56 : ℕ → ℕ → ℕ → ℕ → ℝ;  w56 h56 o56 x56 : ℕ → ℕ → ℕ → ℝ;  y55 p55 : ℕ → ℕ → ℕ → ℕ → ℝ
  --> w55 h55 o55 x55 : ℕ → ℕ → ℕ → ℝ;  y54 p54 : ℕ → ℕ → ℕ → ℕ → ℝ;  w54 h54 o54 x54 : ℕ → ℕ → ℕ → ℝ
  --> y53 p53 : ℕ → ℕ → ℕ → ℕ → ℝ;  w53 h53 o53 x53 : ℕ → ℕ → ℕ → ℝ;  y52 p52 : ℕ → ℕ → ℕ → ℕ → ℝ
  --> w52 h52 o52 x52 : ℕ → ℕ → ℕ → ℝ;  y51 p51 : ℕ → ℕ → ℕ → ℕ → ℝ;  w51 h51 o51 x51 : ℕ → ℕ → ℕ → ℝ
  --> y50 p50 : ℕ → ℕ → ℕ → ℕ → ℝ;  w50 h50 o50 x50 : ℕ → ℕ → ℕ → ℝ;  y49 p49 : ℕ → ℕ → ℕ → ℕ → ℝ
  --> w49 h49 o49 x49 : ℕ → ℕ → ℕ → ℝ;  y48 p48 : ℕ → ℕ → ℕ → ℕ → ℝ;  w48 h48 o48 x48 : ℕ → ℕ → ℕ → ℝ
  --> y47 p47 : ℕ → ℕ → ℕ → ℕ → ℝ;  w47 h47 o47 x47 : ℕ → ℕ → ℕ → ℝ;  y46 p46 : ℕ → ℕ → ℕ → ℕ → ℝ
  --> w46 h46 o46 x46 : ℕ → ℕ → ℕ → ℝ;  y45 p45 : ℕ → ℕ → ℕ → ℕ → ℝ;  w45 h45 o45 x45 : ℕ → ℕ → ℕ → ℝ
  --> y44 p44 : ℕ → ℕ → ℕ → ℕ → ℝ;  w44 h44 o44 x44 : ℕ → ℕ → ℕ → ℝ;  y43 p43 : ℕ → ℕ → ℕ → ℕ → ℝ
  --> w43 h43 o43 x43 : ℕ → ℕ → ℕ → ℝ;  y42 p42 : ℕ → ℕ → ℕ → ℕ → ℝ;  w42 h42 o42 x42 : ℕ → ℕ → ℕ → ℝ
  --> y41 p41 : ℕ → ℕ → ℕ → ℕ → ℝ;  w41 h41 o41 x41 : ℕ → ℕ → ℕ → ℝ;  y40 p40 : ℕ → ℕ → ℕ → ℕ → ℝ
  --> w40 h40 o40 x40 : ℕ → ℕ → ℕ → ℝ;  y39 p39 : ℕ → ℕ → ℕ → ℕ → ℝ;  w39 h39 o39 x39 : ℕ → ℕ → ℕ → ℝ
  --> y38 p38 : ℕ → ℕ → ℕ → ℕ → ℝ;  w38 h38 o38 x38 : ℕ → ℕ → ℕ → ℝ;  y37 p37 : ℕ → ℕ → ℕ → ℕ → ℝ
  --> w37 h37 o37 x37 : ℕ → ℕ → ℕ → ℝ;  y36 p36 : ℕ → ℕ → ℕ → ℕ → ℝ;  w36 h36 o36 x36 : ℕ → ℕ → ℕ → ℝ
  --> y35 p35 : ℕ → ℕ → ℕ → ℕ → ℝ;  w35 h35 o35 x35 : ℕ → ℕ → ℕ → ℝ;  y34 p34 : ℕ → ℕ → ℕ → ℕ → ℝ
  --> w34 h34 o34 x34 : ℕ → ℕ → ℕ → ℝ;  y33 p33 : ℕ → ℕ → ℕ → ℕ → ℝ;  w33 h33 o33 x33 : ℕ → ℕ → ℕ → ℝ
  --> y32 p32 : ℕ → ℕ → ℕ → ℕ → ℝ;  w32 h32 o32 x32 : ℕ → ℕ → ℕ → ℝ;  y31 p31 : ℕ → ℕ → ℕ → ℕ → ℝ
  --> w31 h31 o31 x31 : ℕ → ℕ → ℕ → ℝ;  y30 p30 : ℕ → ℕ → ℕ → ℕ → ℝ;  w30 h30 o30 x30 : ℕ → ℕ → ℕ → ℝ
  --> y29 p29 : ℕ → ℕ → ℕ → ℕ → ℝ;  w29 h29 o29 x29 : ℕ → ℕ → ℕ → ℝ;  y28 p28 : ℕ → ℕ → ℕ → ℕ → ℝ
  --> w28 h28 o28 x28 : ℕ → ℕ → ℕ → ℝ;  y27 p27 : ℕ → ℕ → ℕ → ℕ → ℝ;  w27 h27 o27 x27 : ℕ → ℕ → ℕ → ℝ
  --> y26 p26 : ℕ → ℕ → ℕ → ℕ → ℝ;  w26 h26 o26 x26 : ℕ → ℕ → ℕ → ℝ;  y25 p25 : ℕ → ℕ → ℕ → ℕ → ℝ
  --> w25 h25 o25 x25 : ℕ → ℕ → ℕ → ℝ;  y24 p24 : ℕ → ℕ → ℕ → ℕ → ℝ;  w24 h24 o24 x24 : ℕ → ℕ → ℕ → ℝ
  --> y23 p23 : ℕ → ℕ → ℕ → ℕ → ℝ;  w23 h23 o23 x23 : ℕ → ℕ → ℕ → ℝ;  y22 p22 : ℕ → ℕ → ℕ → ℕ → ℝ
  --> w22 h22 o22 x22 : ℕ → ℕ → ℕ → ℝ;  y21 p21 : ℕ → ℕ → ℕ → ℕ → ℝ;  w21 h21 o21 x21 : ℕ → ℕ → ℕ → ℝ
  --> y20 p20 : ℕ → ℕ → ℕ → ℕ → ℝ;  w20 h20 o20 x20 : ℕ → ℕ → ℕ → ℝ;  y19 p19 : ℕ → ℕ → ℕ → ℕ → ℝ
  --> w19 h19 o19 x19 : ℕ → ℕ → ℕ → ℝ;  y18 p18 : ℕ → ℕ → ℕ → ℕ → ℝ;  w18 h18 o18 x18 : ℕ → ℕ → ℕ → ℝ
  --> y17 p17 : ℕ → ℕ → ℕ → ℕ → ℝ;  w17 h17 o17 x17 : ℕ → ℕ → ℕ → ℝ;  y16 p16 : ℕ → ℕ → ℕ → ℕ → ℝ
  --> w16 h16 o16 x16 : ℕ → ℕ → ℕ → ℝ;  y15 p15 : ℕ → ℕ → ℕ → ℕ → ℝ;  w15 h15 o15 x15 : ℕ → ℕ → ℕ → ℝ
  --> y14 p14 : ℕ → ℕ → ℕ → ℕ → ℝ;  w14 h14 o14 x14 : ℕ → ℕ → ℕ → ℝ;  y13 p13 : ℕ → ℕ → ℕ → ℕ → ℝ
  --> w13 h13 o13 x13 : ℕ → ℕ → ℕ → ℝ;  y12 p12 : ℕ → ℕ → ℕ → ℕ → ℝ;  w12 h12 o12 x12 : ℕ → ℕ → ℕ → ℝ
  --> y11 p11 : ℕ → ℕ → ℕ → ℕ → ℝ;  w11 h11 o11 x11 : ℕ → ℕ → ℕ → ℝ;  y10 p10 : ℕ → ℕ → ℕ → ℕ → ℝ
  --> w10 h10 o10 x10 : ℕ → ℕ → ℕ → ℝ;  y9 p9 : ℕ → ℕ → ℕ → ℕ → ℝ;  w9 h9 o9 x9 : ℕ → ℕ → ℕ → ℝ
  --> y8 p8 : ℕ → ℕ → ℕ → ℕ → ℝ;  w8 h8 o8 x8 : ℕ → ℕ → ℕ → ℝ;  y7 p7 : ℕ → ℕ → ℕ → ℕ → ℝ
  --> w7 h7 o7 x7 : ℕ → ℕ → ℕ → ℝ;  y6 p6 : ℕ → ℕ → ℕ → ℕ → ℝ;  w6 h6 o6 x6 : ℕ → ℕ → ℕ → ℝ
  --> y5 p5 : ℕ → ℕ → ℕ → ℕ → ℝ;  w5 h5 o5 x5 : ℕ → ℕ → ℕ → ℝ;  y4 p4 : ℕ → ℕ → ℕ → ℕ → ℝ
  --> w4 h4 o4 x4 : ℕ → ℕ → ℕ → ℝ;  y3 p3 : ℕ → ℕ → ℕ → ℕ → ℝ;  w3 h3 o3 x3 : ℕ → ℕ → ℕ → ℝ
  --> y2 p2 : ℕ → ℕ → ℕ → ℕ → ℝ;  w2 h2 o2 x2 : ℕ → ℕ → ℕ → ℝ;  y1 p1 : ℕ → ℕ → ℕ → ℕ → ℝ
  --> w1 h1 o1 x1 : ℕ → ℕ → ℕ → ℝ;  y0 p0 : ℕ → ℕ → ℕ → ℕ → ℝ;  w0 : ℕ → ℕ → ℕ → ℝ;  X Z : ℕ → ℕ → ℕ → ℕ → ℝ
  --> phi✝ : ℕ → ℕ → ℕ → ℝ;  dropped✝ : ℕ → ℕ → ℝ;  constant✝ varying✝ : ℕ → ℕ → ℕ → ℕ → ℝ
  --> ⊢ IsSegment s (∑ l ∈ Finset.range levels, ∑ v ∈ Finset.range 2, ∑ b ∈ Finset.range 12, M2 (levels * s + l) * (constant✝ l (levels * s + l) v b / tol + 2 * varying✝ l (levels * s + l) v b))
  exact segment_shape s x0 x1 x2 x3 x4 x5 x6 x7 x8 x9 x10 x11 x12 x13 x14 x15 x16 x17 x18 x19 x20 x21 x22 x23 x24 x25 x26 x27 x28 x29 x30 x31 x32 x33 x34 x35 x36 x37 x38 x39 x40 x41 x42 x43 x44 x45 x46 x47 x48 x49 x50 x51 x52 x53 x54 x55 x56 x57 x58 x59 x60 x61 x62 x63 x64 x65 x66 x67 x68 x69 x70 x71 x72 x73 x74 x75 x76 x77 x78 x79 x80 x81 x82 x83 x84 x85 x86 x87 x88 x89 x90 x91 x92 x93 x94 x95 x96 x97 x98 x99 x100 x101 x102 x103 x104 x105 x106 x107 x108 x109 x110 x111 x112 x113 x114 x115 x116 w0 w1 w2 w3 w4 w5 w6 w7 w8 w9 w10 w11 w12 w13 w14 w15 w16 w17 w18 w19 w20 w21 w22 w23 w24 w25 w26 w27 w28 w29 w30 w31 w32 w33 w34 w35 w36 w37 w38 w39 w40 w41 w42 w43 w44 w45 w46 w47 w48 w49 w50 w51 w52 w53 w54 w55 w56 w57 w58 w59 w60 w61 w62 w63 w64 w65 w66 w67 w68 w69 w70 w71 w72 w73 w74 w75 w76 w77 w78 w79 w80 w81 w82 w83 w84 w85 w86 w87 w88 w89 w90 w91 w92 w93 w94 w95 w96 w97 w98 w99 w100 w101 w102 w103 w104 w105 w106 w107 w108 w109 w110 w111 w112 w113 w114 w115 rfl rfl rfl rfl rfl rfl rfl rfl rfl rfl rfl rfl rfl rfl rfl rfl rfl rfl rfl rfl rfl rfl rfl rfl rfl rfl rfl rfl rfl rfl rfl rfl rfl rfl rfl rfl rfl rfl rfl rfl rfl rfl rfl rfl rfl rfl rfl rfl rfl rfl rfl rfl rfl rfl rfl rfl rfl rfl rfl rfl rfl rfl rfl rfl rfl rfl rfl rfl rfl rfl rfl rfl rfl rfl rfl rfl rfl rfl rfl rfl rfl rfl rfl rfl rfl rfl rfl rfl rfl rfl rfl rfl rfl rfl rfl rfl rfl rfl rfl rfl rfl rfl rfl rfl rfl rfl rfl rfl rfl rfl rfl rfl rfl rfl rfl rfl rfl rfl X Z rfl rfl

def targetPiece (m : ℕ) : ℕ :=
  if m = 0 then 1766866 else
  if m = 1 then 3546240609951804870520986498245269893815782910402078062945551056… (a table of numbers)

set_option linter.unusedSimpArgs false in
lemma target_eq (m : ℕ) : target m = targetPiece m := by
  unfold target targetPiece
  simp only [Nat.cast_ite, Nat.cast_ofNat, Nat.cast_zero, Nat.cast_one]

theorem enclosure (facts : Facts) (E : ℝ) (f g : ℝ → ℝ) (G : Ground frequency 1 E f g) (N : mean f (· ^ 2) = 1) :
    |(g2 * t2) ^ 2 * mean f (· ^ 4) - assemble (2 ^ piecebits) targetPiece W / ((2 ^ piecebits) ^ W : ℕ)| ≤ 1 / 2 ^ accuracy := by
  rw [← assemble_eq (Nat.two_pow_pos _) (by rw [base, Nat.cast_pow, Nat.cast_ofNat]) target_eq]
  --> ⊢ |((g2 * t2) ^ 2 * mean f fun x => x ^ 4) - ∑ m ∈ Finset.range W, target m * beta m| ≤ 1 / 2 ^ accuracy
  rw [show frequency = Numerics.omega by norm_num [frequency, Numerics.omega]] at G
  --> G : Ground omega 1 E f g
  exact mean_square facts is_segment (by norm_num [a1, g1, t1, Numerics.omega]) (by norm_num [b1, g1, t1, Numerics.omega])
    (by norm_num [a2, g2, t2, Numerics.omega]) (by norm_num [b2, g2, t2, Numerics.omega]) G N

end

theorem main : Facts → Claim (0.346860450704808488689313…(157879 characters)) ∧ ¬Claim (0.346860450704808488689313…(157879 characters)) := fun facts =>
  finish (p := 856815) (q := 1) (by norm_num [frequency]) (by norm_num [Numerics.g2, Numerics.t2])
    (by norm_num [frequency, Numerics.g2, Numerics.t2]) (enclosure facts) (by decide +kernel)
```
